# Be₂²⁺: second level: bounds proved in Lean

## Problem

I want rigorous lower and upper bounds on the second lowest energy level, in hartree, of Be₂²⁺ with its nuclei 2.8 bohr apart, among states with the symmetry ¹Σu⁺ (total spin 0, orbital angular momentum 0 about the axis, even under reflection in a plane that contains the axis, odd under inversion). Each multiplet counts as one level. The Hamiltonian is the nonrelativistic Coulomb one, with fixed point nuclei, and the energy includes their repulsion. The Lean file below gives their positions in bohr.

## Result

The exact value is between -42.0264 and -27.6889999. The bounds differ by 34% of the size of the lower one.

## The claim in Lean 4

```lean
import Mathlib

open MeasureTheory

abbrev Space := EuclideanSpace ℝ (Fin 3)

/-- `N` quantum particles: their masses, their potential energy, and a condition on their wave function. -/
structure Particles (N : ℕ) where
  mass : Fin N → ℝ
  potential : (Fin N → Space) → ℝ
  Allowed : ((Fin N → Space) → ℝ) → Prop

def Particles.IsState {N : ℕ} (S : Particles N) (ψ : (Fin N → Space) → ℝ) : Prop :=
  ContDiff ℝ (⊤ : ℕ∞) ψ ∧ HasCompactSupport ψ ∧ S.Allowed ψ ∧ ∫ x, ψ x ^ 2 = 1

noncomputable def kinetic {N : ℕ} (mass : Fin N → ℝ) (ψ : (Fin N → Space) → ℝ)
    (x : Fin N → Space) : ℝ :=
  ∑ i, ∑ k, fderiv ℝ ψ x (Pi.single i (EuclideanSpace.single k 1)) ^ 2 / (2 * mass i)

noncomputable def Particles.energy {N : ℕ} (S : Particles N) (ψ : (Fin N → Space) → ℝ) : ℝ :=
  ∫ x, (kinetic S.mass ψ x + S.potential x * ψ x ^ 2)

noncomputable def Particles.groundEnergy {N : ℕ} (S : Particles N) : ℝ :=
  sInf (S.energy '' {ψ | S.IsState ψ})

/-- The Pauli principle for electrons, of which the first `up` have spin up and the rest spin down. -/
def Pauli {N : ℕ} (up : ℕ) (ψ : (Fin N → Space) → ℝ) : Prop :=
  ∀ i j : Fin N, i ≠ j → (i.val < up ↔ j.val < up) → ∀ x, ψ (x ∘ Equiv.swap i j) = -ψ x

/-- The Coulomb energy of electrons at `x`, among nuclei given as (charge, position). -/
noncomputable def coulomb {N : ℕ} (nuclei : List (ℝ × Space)) (x : Fin N → Space) : ℝ :=
  ∑ i, ((∑ j ∈ Finset.Iio i, 1 / ‖x i - x j‖) - (nuclei.map fun n => n.1 / ‖x i - n.2‖).sum)

/-- The Coulomb repulsion of the nuclei, with each pair counted once. -/
noncomputable def nuclearRepulsion : List (ℝ × Space) → ℝ
  | [] => 0
  | n :: rest => (rest.map fun m => n.1 * m.1 / ‖n.2 - m.2‖).sum + nuclearRepulsion rest

/-- `N` electrons, `up` of them with spin up, among fixed nuclei. -/
noncomputable def molecule (N up : ℕ) (nuclei : List (ℝ × Space)) : Particles N where
  mass _ := 1
  potential x := coulomb nuclei x + nuclearRepulsion nuclei
  Allowed := Pauli up

/-- The same particles, with a further condition on their wave function. -/
def Particles.restrict {N : ℕ} (S : Particles N) (P : ((Fin N → Space) → ℝ) → Prop) : Particles N :=
  { S with Allowed := fun ψ => S.Allowed ψ ∧ P ψ }

/-- The same particles, with `V` added to their potential energy. -/
def Particles.perturb {N : ℕ} (S : Particles N) (V : (Fin N → Space) → ℝ) : Particles N :=
  { S with potential := fun x => S.potential x + V x }

/-- The energy levels, by the min-max principle. They are counted from 0, with multiplicity. -/
noncomputable def Particles.level {N : ℕ} (S : Particles N) (k : ℕ) : ℝ :=
  sInf {E | ∃ ψ : Fin (k + 1) → (Fin N → Space) → ℝ, ∀ c : Fin (k + 1) → ℝ, ∑ a, c a ^ 2 = 1 →
    S.IsState (∑ a, c a • ψ a) ∧ S.energy (∑ a, c a • ψ a) ≤ E}

noncomputable def mean {N : ℕ} (f ψ : (Fin N → Space) → ℝ) : ℝ :=
  ∫ x, f x * ψ x ^ 2

/-- The value of `A` in the ground state, or its least value if there are several: the lower limit of
`A ψ` as the energy of `ψ` tends to the lowest. -/
noncomputable def Particles.groundValue {N : ℕ} (S : Particles N) (A : ((Fin N → Space) → ℝ) → ℝ) : ℝ :=
  sSup {a | ∃ ε > 0, ∀ ψ, S.IsState ψ → S.energy ψ ≤ S.groundEnergy + ε → a ≤ A ψ}

/-- Fock's condition that the spin can't be raised. With `Pauli up`, it makes the total spin exactly `up - N / 2`. -/
def PureSpin {N : ℕ} (up : ℕ) (ψ : (Fin N → Space) → ℝ) : Prop :=
  ∀ j : Fin N, up ≤ j.val → ∀ x, ψ x = ∑ i : Fin N with i.val < up, ψ (x ∘ Equiv.swap i j)

/-- Applying `g` to all the positions at once multiplies `ψ` by `s`. -/
def HasSign {N : ℕ} (g : Space → Space) (s : ℝ) (ψ : (Fin N → Space) → ℝ) : Prop :=
  ∀ x, ψ (g ∘ x) = s * ψ x

noncomputable def rotateAboutZ (θ : ℝ) (r : Space) : Space :=
  !₂[Real.cos θ * r 0 - Real.sin θ * r 1, Real.sin θ * r 0 + Real.cos θ * r 1, r 2]

/-- `ψ` combines only the total orbital angular momenta `m` and `-m` about the z axis. -/
def HasAxialMomentum {N : ℕ} (m : ℕ) (ψ : (Fin N → Space) → ℝ) : Prop :=
  ∀ θ x, ψ (rotateAboutZ θ ∘ x) + ψ (rotateAboutZ (-θ) ∘ x) = 2 * Real.cos (m * θ) * ψ x

noncomputable def nuclei : List (ℝ × Space) :=
  [(4, !₂[0, 0, -1.4]), (4, !₂[0, 0, 1.4])]

noncomputable def states : Particles 6 :=
  (molecule 6 3 nuclei).restrict fun ψ =>
    PureSpin 3 ψ ∧
    HasAxialMomentum 0 ψ ∧
    HasSign (fun r => !₂[r 0, -r 1, r 2]) 1 ψ ∧
    HasSign (fun r => -r) (-1) ψ

noncomputable def quantity : ℝ :=
  states.level 1

def Claim (bound : ℝ) : Prop :=
  bound ≤ quantity
```

## Numerical facts

These assertions were checked in ball arithmetic. The proof assumes them, as the proposition `Facts` about exact real numbers, with their definitions in the namespace `Numerics`. A body of `...` stands for an array in the certificate.

```python
def al0(i: Nat) -> Real: ...
def z0(i: Nat) -> Real: ...
def c0(o: Nat, i: Nat) -> Real: ...
def al(i: Nat) -> Real:
    return exp(al0(i//2))
def zz(i: Nat) -> Real:
    return (-1)**i*z0(i//2)
@table(5,28)
def co(o: Nat, i: Nat) -> Real:
    return (1 if o<2 else (-1)**i)*c0(o,i//2)
def cb(p: Real, d: Real) -> Real:
    return 2/sqrt(pi)*(sqrt(p)*boys(0,p*d**2))
@table(28,28)
def pp(a: Nat, b: Nat) -> Real:
    return al(a)+al(b)
@table(28,28)
def pz(a: Nat, b: Nat) -> Real:
    return (al(a)*zz(a)+al(b)*zz(b))/pp(a,b)
@table(5,5,28,28)
def w(o: Nat, p: Nat, a: Nat, b: Nat) -> Real:
    return co(o,a)*co(p,b)*exp(-(al(a)*al(b)/pp(a,b))*(zz(a)-zz(b))**2)
@table(28,28)
def ms(a: Nat, b: Nat) -> Real:
    return sqrt(pi/pp(a,b))**3
@table(5,5)
def S(o: Nat, p: Nat) -> Real:
    return sum(w(o,p,a,b)*ms(a,b) for a in range(28) for b in range(28))
@table(5,5,3)
def T(o: Nat, p: Nat, k: Nat) -> Real:
    return sum(w(o,p,a,b)*(4*al(a)*al(b))*((1/(2*pp(a,b))+((pz(a,b)-zz(a))*(pz(a,b)-zz(b)) if k==2 else 0))*ms(a,b)) for a in range(28) for b in range(28))
def U(o: Nat, p: Nat, z: Real) -> Real:
    return sum(w(o,p,a,b)*(ms(a,b)*cb(pp(a,b),pz(a,b)-z)) for a in range(28) for b in range(28))
@table(28,28,28,28)
def er(a: Nat, b: Nat, c: Nat, d: Nat) -> Real:
    return ms(a,b)*ms(c,d)*cb(pp(a,b)*pp(c,d)/(pp(a,b)+pp(c,d)),pz(a,b)-pz(c,d))
@table(5,5,5,5)
def J(o: Nat, p: Nat, q: Nat, r: Nat) -> Real:
    return sum(w(o,p,a,b)*sum(w(q,r,c,d)*er(a,b,c,d) for c in range(28) for d in range(28)) for a in range(28) for b in range(28))
@table(5,5)
def UU(o: Nat, p: Nat) -> Real:
    return U(o,p,-1.4)+U(o,p,1.4)
def pick(p: Nat, i: Nat, v: Nat) -> Nat:
    return 0 if (p+(1+p//3)*i)%3==0 else (2 if (p+(1+p//3)*i)%3==1 else v)
def ix(v: Nat, t: Nat, i: Nat) -> Nat:
    return pick(t%6,i,1 if t<36 else v) if i<3 else pick(t//6%6,i,v if t<36 else 1)
def sg(t: Nat) -> Real:
    return 1 if (t//3+t//18)%2==0 else -1
def SS(u: Nat, v: Nat) -> Real:
    return sum(sg(s)*sg(t)*prod(S(ix(u,s,l),ix(v,t,l)) for l in range(6)) for s in range(72) for t in range(72))
def HH(u: Nat, v: Nat) -> Real:
    return sum(sg(s)*sg(t)*(sum(sum(prod(T(ix(u,s,i),ix(v,t,i),k) if l==i else S(ix(u,s,l),ix(v,t,l)) for l in range(6)) for k in range(3))/2+sum(J(ix(u,s,i),ix(v,t,i),ix(u,s,j),ix(v,t,j))*prod(1 if l==i or l==j else S(ix(u,s,l),ix(v,t,l)) for l in range(6)) if j<i else 0 for j in range(6))-4*prod(UU(ix(u,s,i),ix(v,t,i)) if l==i else S(ix(u,s,l),ix(v,t,l)) for l in range(6)) for i in range(6))+40/7*prod(S(ix(u,s,l),ix(v,t,l)) for l in range(6))) for s in range(72) for t in range(72))
def M(u: Nat, v: Nat) -> Real:
    return (-27.6890)*SS(u,v)-HH(u,v)
assert 0<M(3,3) and (M(3,4)+M(4,3))**2<4*M(3,3)*M(4,4)
```

The certificate's arrays, by value or by size: al0: 14; z0: 14; c0: 5 × 14.

## Proof

Comments that start with `-->` or `/->` are Lean's own output: what is new in the first goal and its hypotheses before the next tactic, apart from very long entries. In them, … is a subterm that hasn't changed since that goal or hypothesis was last shown.

```lean
noncomputable section
open Real Finset
set_option maxHeartbeats 2000000
abbrev X := Fin 6 → Space
instance hX : (volume : Measure X).IsAddHaarMeasure := Measure.pi.isAddHaarMeasure _
def Z (z:ℝ) : Space := !₂[0,0,z]
lemma ns (x:Space) : ‖x‖^2=∑ k, x k^2 := by simp [EuclideanSpace.norm_sq_eq]
lemma nZ (a b) : ‖Z a-Z b‖^2=(a-b)^2 := by simp [ns,Z,Fin.sum_univ_three]
section
variable {α:Type} [MeasureSpace α] {f g:α→ℝ} {a b:ℝ}
structure HI (f:α→ℝ) (a:ℝ) : Prop where
  i : Integrable f
  e : ∫ x,f x=a
lemma HI.c (h:HI f a) (p:∀ x,g x=f x) (q:b=a) : HI g b := by rwa [funext p,q]
lemma HI.add (h:HI f a) (k:HI g b) : HI (fun x=>f x+g x) (a+b) := ⟨h.i.add k.i,by rw [integral_add h.i k.i,h.e,k.e]⟩
lemma HI.sub (h:HI f a) (k:HI g b) : HI (fun x=>f x-g x) (a-b) := ⟨h.i.sub k.i,by rw [integral_sub h.i k.i,h.e,k.e]⟩
lemma HI.m (h:HI f a) (c:ℝ) : HI (fun x=>c*f x) (c*a) := ⟨h.i.const_mul c,by rw [integral_const_mul,h.e]⟩
lemma HI.d (h:HI f a) (c:ℝ) : HI (fun x=>f x/c) (a/c) := ⟨h.i.div_const c,by rw [integral_div,h.e]⟩
lemma hs {ι:Type} (s:Finset ι) {f:ι→α→ℝ} {a:ι→ℝ} (h:∀ i,HI (f i) (a i)) : HI (fun x=>∑ i∈s,f i x) (∑ i∈s,a i) := …  -- left out, as it's much like another proof
lemma hprod [SigmaFinite (volume:Measure α)] {n} {f:Fin n→α→ℝ} {a:Fin n→ℝ} (h:∀ i,HI (f i) (a i)) : HI (fun x:Fin n→α=>∏ i,f i (x i)) (∏ i,a i) := …  -- left out, as it's much like another proof
lemma pite {n} (i:Fin n) (b:ℝ) (a:Fin n→ℝ) : (∏ l,if l=i then b else a l)=b*∏ l∈univ.erase i,a l := by
  rw [←mul_prod_erase _ _ (mem_univ i),if_pos rfl]
  --> ⊢ (b * ∏ x ∈ univ.erase i, if x = i then b else a x) = b * ∏ l ∈ univ.erase i, a l
  congr 1;/-> ⊢ (∏ x ∈ univ.erase i, if x = i then b else a x) = ∏ l ∈ univ.erase i, a l -/ exact prod_congr rfl fun l h=>if_neg (ne_of_mem_erase h)
lemma hrep [SigmaFinite (volume:Measure α)] {n} {f:Fin n→α→ℝ} {a:Fin n→ℝ} (h:∀ i,HI (f i) (a i)) (i) (k:HI g b) : HI (fun x:Fin n→α=>g (x i)*∏ l∈univ.erase i,f l (x l)) (∏ l,if l=i then b else a l) := by
  refine (hprod (f:=fun l y=>if l=i then g y else f l y) (fun l=>?_)).c (fun x=>?_) rfl
  --> l : Fin n  ⊢ HI (fun y => if l = i then g y else f l y) (if l = i then b else a l)
  · split_ifs;/-> h✝ : l = i  ⊢ HI (fun y => g y) b -/ exacts [k,h l]
  --> x : Fin n → α
  --> ⊢ g (x i) * ∏ l ∈ univ.erase i, f l (x l) = ∏ i_1, if i_1 = i then g (x i_1) else f i_1 (x i_1)
  · rw [←pite];apply prod_congr rfl;intro l _;/-> l : Fin n;  a✝ : l ∈ univ  ⊢ (if l = i then g (x i) else f l (x l)) = if l = i then g (x l) else f l (x l) -/ split_ifs with e <;> simp [e]
lemma hone [SigmaFinite (volume:Measure α)] {n} {f:Fin n→α→ℝ} {a:Fin n→ℝ} (h:∀ i,HI (f i) (a i)) (i) (g:α→ℝ) (k:HI (fun y=>f i y*g y) b) : HI (fun x:Fin n→α=>(∏ l,f l (x l))*g (x i)) (∏ l,if l=i then b else a l) :=
  (hrep h i k).c (fun x=>by rw [←mul_prod_erase _ _ (mem_univ i)];ring) rfl
lemma HI.mp {β:Type} [MeasureSpace β] (h:HI f a) (e:β≃ᵐα) (p:MeasurePreserving e) : HI (fun x=>f (e x)) a :=
  ⟨(p.integrable_comp_emb e.measurableEmbedding).2 h.i,(p.integral_comp' f).trans h.e⟩
lemma HI.pr {β:Type} [MeasureSpace β] [SigmaFinite (volume:Measure α)] [SigmaFinite (volume:Measure β)] {g:β→ℝ} (h:HI f a) (k:HI g b) : HI (fun x:α×β=>f x.1*g x.2) (a*b) :=
  ⟨h.i.mul_prod k.i,(integral_prod_mul f g).trans (by rw [h.e,k.e])⟩
lemma subs (p d:ℝ) (hp:0<p) : ∫ t in Set.Ioi (0:ℝ),√(p/(p+t^2))^3*exp (-(p*t^2/(p+t^2))*d^2) = √p*∫ u in (0:ℝ)..1,exp (-(p*d^2)*u^2) := by
  have P (t:ℝ) : 0<p+t^2 := by positivity
  have D (t:ℝ) : HasDerivAt (fun t=>t/√(p+t^2)) (p/√(p+t^2)^3) t := by
    refine ((hasDerivAt_id' t).div (((hasDerivAt_pow 2 t).const_add p).sqrt (P t).ne') (by positivity)).congr_deriv ?_
    --> ⊢ (1 * √(p + t ^ 2) - t * (↑2 * t ^ (2 - 1) / (2 * √(p + t ^ 2)))) / √(p + t ^ 2) ^ 2 = p / √(p + t ^ 2) ^ 3
    have := sq_sqrt (P t).le
    --> this : √(p + t ^ 2) ^ 2 = p + t ^ 2
    field_simp;norm_num;/-> ⊢ √(p + t ^ 2) ^ 2 * 2 - t * 2 * t = p * 2 -/ nlinarith
  have M := strictMono_of_hasDerivAt_pos D (fun t=>by positivity)
  --> M : StrictMono fun t => t / √(p + t ^ 2)
  have I : (fun t=>t/√(p+t^2)) '' Set.Ioi 0=Set.Ioo 0 1 := by
    ext u;constructor
    --> u : ℝ  ⊢ u ∈ (fun t => t / √(p + t ^ 2)) '' Set.Ioi 0 → u ∈ Set.Ioo 0 1
    · rintro ⟨t,ht:0<t,rfl⟩
      --> t : ℝ;  ht : 0 < t  ⊢ (fun t => t / √(p + t ^ 2)) t ∈ Set.Ioo 0 1
      exact ⟨by positivity,(div_lt_one (by positivity)).2 (lt_sqrt_of_sq_lt (by linarith))⟩
    --> u : ℝ  ⊢ u ∈ Set.Ioo 0 1 → u ∈ (fun t => t / √(p + t ^ 2)) '' Set.Ioi 0
    · rintro ⟨a,b⟩
      --> a : 0 < u;  b : u < 1
      have : 0<1-u^2 := by nlinarith
      refine ⟨u*√(p/(1-u^2)),Set.mem_Ioi.2 (by positivity),?_⟩
      --> ⊢ (fun t => t / √(p + t ^ 2)) (u * √(p / (1 - u ^ 2))) = u
      have e : p+(u*√(p/(1-u^2)))^2=p/(1-u^2) := by rw [mul_pow,sq_sqrt (by positivity)];field_simp;/-> ⊢ 1 - u ^ 2 + u ^ 2 = 1 -/ ring
      simp only [e];/-> ⊢ u * √(p / (1 - u ^ 2)) / √(p / (1 - u ^ 2)) = u -/ field_simp
  rw [intervalIntegral.integral_of_le zero_le_one,integral_Ioc_eq_integral_Ioo,←I,integral_image_eq_integral_abs_deriv_smul measurableSet_Ioi (fun t _=>(D t).hasDerivWithinAt) M.injective.injOn,←integral_const_mul]
  --> ⊢ … = ∫ (a : ℝ) in Set.Ioi 0, √p * |p / √(p + a ^ 2) ^ 3| • rexp (-(p * d ^ 2) * (a / √(p + a ^ 2)) ^ 2)
  congr 1;ext t
  --> t : ℝ  ⊢ … = √p * |p / √(p + t ^ 2) ^ 3| • rexp (-(p * d ^ 2) * (t / √(p + t ^ 2)) ^ 2)
  rw [abs_of_pos (by positivity),sqrt_div hp.le,div_pow,div_pow,sq_sqrt (P t).le,pow_succ (√p),sq_sqrt hp.le,smul_eq_mul,←mul_assoc]
  --> ⊢ p * √p / √(p + t ^ 2) ^ 3 * … = √p * (p / √(p + t ^ 2) ^ 3) * rexp (-(p * d ^ 2) * (t ^ 2 / (p + t ^ 2)))
  congr 1;ring;congr 1;/-> ⊢ -(p * t ^ 2 / (p + t ^ 2)) * d ^ 2 = -(p * d ^ 2) * (t ^ 2 / (p + t ^ 2)) -/ ring
lemma coul [SigmaFinite (volume:Measure α)] (p d:ℝ) (hp:0<p) (mf:Measurable f) (mg:Measurable g) (f0:∀ x,0≤f x) (g0:∀ x,0≤g x)
 (h:∀ t:ℝ,0≤t→HI (fun x=>f x*exp (-t*g x^2)) (a*(√(p/(p+t))^3*exp (-(p*t/(p+t))*d^2)))) : HI (fun x=>f x/g x) (a*Numerics.cb p d) := by
  have H (t:ℝ) := h (t^2) (sq_nonneg t)
  --> H : ∀ (t : ℝ), HI (fun x => f x * rexp (-t ^ 2 * g x ^ 2)) (a * (√(p / (p + t ^ 2)) ^ 3 * rexp (-(p * t ^ 2 / (p + t ^ 2)) * d ^ 2)))
  have B : 0<∫ u in (0:ℝ)..1,exp (-(p*d^2)*u^2) := intervalIntegral.intervalIntegral_pos_of_pos (Continuous.intervalIntegrable (by fun_prop) _ _) (fun _=>exp_pos _) one_pos
  have I : Integrable (fun z:ℝ×α=>f z.2*exp (-z.1^2*g z.2^2)) ((volume.restrict (Set.Ioi 0)).prod volume) := by
    refine (integrable_prod_iff (Measurable.aestronglyMeasurable (by fun_prop))).2 ⟨.of_forall fun t=>(H t).i,?_⟩
    --> ⊢ Integrable (fun x => ∫ (y : α), ‖f (x, y).2 * rexp (-(x, y).1 ^ 2 * g (x, y).2 ^ 2)‖) (volume.restrict (Set.Ioi 0))
    simp only [norm_of_nonneg (mul_nonneg (f0 _) (exp_pos _).le),(H _).e]
    --> ⊢ Integrable (fun x => a * (√(p / (p + x ^ 2)) ^ 3 * rexp (-(p * x ^ 2 / (p + x ^ 2)) * d ^ 2))) (volume.restrict (Set.Ioi 0))
    refine (Integrable.of_integral_ne_zero ?_).const_mul a
    --> ⊢ ∫ (a : ℝ) in Set.Ioi 0, √(p / (p + a ^ 2)) ^ 3 * rexp (-(p * a ^ 2 / (p + a ^ 2)) * d ^ 2) ≠ 0
    rw [subs p d hp];/-> ⊢ √p * ∫ (u : ℝ) in 0..1, rexp (-(p * d ^ 2) * u ^ 2) ≠ 0 -/ positivity
  have K := (HI.mk I.integral_prod_right ((integral_prod_symm _ I).symm.trans (integral_prod _ I))).m (2/√π)
  --> K : HI (fun x => 2 / √π * ∫ (x_1 : ℝ) in Set.Ioi 0, f (x_1, x).2 * rexp (-(x_1, x).1 ^ 2 * g (x_1, x).2 ^ 2)) (2 / √π * ∫ (x : ℝ) in Set.Ioi 0, ∫ (y : α), f (x, y).2 * rexp (-(x, y).1 ^ 2 * g (x, y).2 ^ 2))
  refine K.c (fun x=>?_) ?_
  --> x : α
  --> ⊢ f x / g x = 2 / √π * ∫ (x_1 : ℝ) in Set.Ioi 0, f (x_1, x).2 * rexp (-(x_1, x).1 ^ 2 * g (x_1, x).2 ^ 2)
  · simp only [show ∀ t:ℝ,-t^2*g x^2= -(g x^2)*t^2 from fun t=>by ring]
    --> ⊢ f x / g x = 2 / √π * ∫ (x_1 : ℝ) in Set.Ioi 0, f x * rexp (-g x ^ 2 * x_1 ^ 2)
    rw [integral_const_mul,integral_gaussian_Ioi,sqrt_div pi_pos.le,sqrt_sq (g0 x)];/-> ⊢ f x / g x = 2 / √π * (f x * (√π / g x / 2)) -/ field_simp
  --> ⊢ a * Numerics.cb p d = 2 / √π * ∫ (x : ℝ) in Set.Ioi 0, ∫ (y : α), f (x, y).2 * rexp (-(x, y).1 ^ 2 * g (x, y).2 ^ 2)
  · simp only [(H _).e];rw [integral_const_mul,subs p d hp]
    --> ⊢ a * Numerics.cb p d = 2 / √π * (a * (√p * ∫ (u : ℝ) in 0..1, rexp (-(p * d ^ 2) * u ^ 2)))
    simp [Numerics.cb,Numerics.boys];/-> ⊢ a * (2 / √π * (√p * ∫ (t : ℝ) in 0..1, rexp (-(p * d ^ 2 * t ^ 2)))) = 2 / √π * (a * (√p * ∫ (t : ℝ) in 0..1, rexp (-(p * d ^ 2 * t ^ 2)))) -/ ring
end
lemma htwo {f:Fin 6→Space→ℝ} {a:Fin 6→ℝ} {b} (h:∀ i,HI (f i) (a i)) (i j) (n:j≠i) (k:HI (fun y:Space×Space=>f i y.1*f j y.2/‖y.1-y.2‖) b) : HI (fun x:X=>(∏ l,f l (x l))/‖x i-x j‖) (b*∏ l,if l=i∨l=j then 1 else a l) := …  -- left out, as it's much like another proof
def G (p:ℝ) (c x:Space) := exp (-p*‖x-c‖^2)
lemma Gp (p c x) : G p c x=∏ k,exp (-p*(x k-c k)^2) := by rw [G,ns,mul_sum,exp_sum];rfl
lemma HI.sh {f:ℝ→ℝ} {a} (h:HI f a) (c:ℝ) : HI (fun x=>f (x-c)) a := ⟨h.i.comp_sub_right c,by rw [integral_sub_right_eq_self,h.e]⟩
lemma HI.sp {f:(Fin 3→ℝ)→ℝ} {a} (h:HI f a) : HI (fun x:Space=>f x.ofLp) a := h.mp (MeasurableEquiv.toLp 2 _).symm (PiLp.volume_preserving_ofLp _)
lemma g1 {p:ℝ} (h:0<p) : HI (fun x:ℝ=>exp (-p*x^2)) √(π/p) := ⟨integrable_exp_neg_mul_sq h,integral_gaussian p⟩
lemma Gi {p} (h:0<p) (c) : HI (G p c) (√(π/p)^3) := (hprod fun k=>(g1 h).sh (c k)).sp.c (Gp p c) (by simp only [Fin.prod_const])
lemma g2 {p:ℝ} (h:0<p) (a b:ℝ) : HI (fun x:ℝ=>exp (-p*x^2)*((x+a)*(x+b))) ((1/(2*p)+a*b)*√(π/p)) := by
  have i1 := integrable_mul_exp_neg_mul_sq h
  --> i1 : Integrable (fun x => x * rexp (-p * x ^ 2)) volume
  have i2 : Integrable fun x:ℝ=>x^2*exp (-p*x^2) := by simpa using integrable_rpow_mul_exp_neg_mul_sq h (s:=2) (by norm_num)
  have I := (g1 h).i.sub ((i2.add (i1.const_mul (a+b))).const_mul (2*p))
  --> I : Integrable ((fun x => rexp (-p * x ^ 2)) - fun x => 2 * p * ((fun x => x ^ 2 * rexp (-p * x ^ 2)) + fun x => (a + b) * (x * rexp (-p * x ^ 2))) x) volume
  have J := HI.mk I (integral_eq_zero_of_hasDerivAt_of_integrable (fun x=>by
    --> x : ℝ
    --> ⊢ HasDerivAt ((fun x => x * rexp (-p * x ^ 2)) + fun x => (a + b) * rexp (-p * x ^ 2)) (((fun x => rexp (-p * x ^ 2)) - fun x => 2 * p * ((fun x => x ^ 2 * rexp (-p * x ^ 2)) + fun x => (a + b) * (x * rexp (-p * x ^ 2))) x) x) x
    have d := ((hasDerivAt_pow 2 x).const_mul (-p)).exp
    --> d : HasDerivAt (fun x => rexp (-p * x ^ 2)) (rexp (-p * x ^ 2) * (-p * (↑2 * x ^ (2 - 1)))) x
    exact (((hasDerivAt_id' x).mul d).add (d.const_mul (a+b))).congr_deriv (by simp;ring)) I (i1.add ((g1 h).i.const_mul (a+b))))
  --> J : HI ((fun x => rexp (-p * x ^ 2)) - fun x => 2 * p * ((fun x => x ^ 2 * rexp (-p * x ^ 2)) + fun x => (a + b) * (x * rexp (-p * x ^ 2))) x) 0
  exact (((g1 h).m (1/(2*p)+a*b)).sub (J.d (2*p))).c (fun x=>by simp;field_simp;ring) (by simp)
lemma Gm {p} (h:0<p) (c:Space) (k) (a b:ℝ) : HI (fun x=>G p c x*((x k-a)*(x k-b))) ((1/(2*p)+(c k-a)*(c k-b))*√(π/p)^3) := by
  refine (hone (fun k=>(g1 h).sh (c k)) k (fun x=>(x-a)*(x-b)) (((g2 h (c k-a) (c k-b)).sh (c k)).c (fun x=>by ring) rfl)).sp.c (fun x=>by rw [Gp]) ?_
  --> ⊢ … * √(π / p) ^ 3 = ∏ l, if l = k then (1 / (2 * p) + (c.ofLp k - a) * (c.ofLp k - b)) * √(π / p) else √(π / p)
  generalize √(π/p)=s
  --> s : ℝ  ⊢ … * s ^ 3 = ∏ l, if l = k then … * s else s
  rw [pite];simp;/-> ⊢ (p⁻¹ * 2⁻¹ + (c.ofLp k - a) * (c.ofLp k - b)) * s ^ 3 = (p⁻¹ * 2⁻¹ + (c.ofLp k - a) * (c.ofLp k - b)) * s * s ^ 2 -/ ring
lemma GG {p q:ℝ} (h:0<p+q) (a b x) : G p a x*G q b x=G (p*q/(p+q)) b a*G (p+q) ((p+q)⁻¹•(p•a+q•b)) x := by
  simp only [G,←exp_add,ns];congr 1;simp [Fin.sum_univ_three];field_simp;ring
lemma GGi {p q:ℝ} (h:0<p+q) (a b) : HI (fun x=>G p a x*G q b x) (G (p*q/(p+q)) b a*√(π/(p+q))^3) := ((Gi h _).m _).c (GG h a b) rfl
lemma C1 {p} (h:0<p) (a b) : HI (fun x=>G p (Z a) x/‖x-Z b‖) (√(π/p)^3*Numerics.cb p (a-b)) := by
  refine coul p _ h (by unfold G;fun_prop) (by fun_prop) (fun _=>(exp_pos _).le) (fun _=>norm_nonneg _) fun t ht=>(GGi (p:=p) (q:=t) (by positivity) (Z a) (Z b)).c (fun _=>rfl) ?_
  --> t : ℝ;  ht : 0 ≤ t
  --> ⊢ √(π / p) ^ 3 * (√(p / (p + t)) ^ 3 * rexp (-(p * t / (p + t)) * (a - b) ^ 2)) = G (p * t / (p + t)) (Z b) (Z a) * √(π / (p + t)) ^ 3
  rw [G,nZ,←mul_assoc,←mul_pow,←sqrt_mul (by positivity),div_mul_div_cancel₀ h.ne',mul_comm]
lemma C2 {p q} (h:0<p) (k:0<q) (a b) : HI (fun x:Space×Space=>G p (Z a) x.1*G q (Z b) x.2/‖x.1-x.2‖) (√(π/p)^3*√(π/q)^3*Numerics.cb (p*q/(p+q)) (a-b)) := by
  refine coul _ _ (by positivity) (by unfold G;fun_prop) (by fun_prop) (fun _=>by unfold G;positivity) (fun _=>norm_nonneg _) fun t ht=>?_
  --> t : ℝ;  ht : 0 ≤ t
  --> ⊢ HI (fun x => G p (Z a) x.1 * G q (Z b) x.2 * rexp (-t * ‖x.1 - x.2‖ ^ 2)) (√(π / p) ^ 3 * √(π / q) ^ 3 * (√(p * q / (p + q) / (p * q / (p + q) + t)) ^ 3 * rexp (-(p * q / (p + q) * t / (p * q / (p + q) + t)) * (a - b) ^ 2)))
  have A (x) : HI (fun y=>G p (Z a) x*G q (Z b) y*exp (-t*‖x-y‖^2)) (√(π/(q+t))^3*(G p (Z a) x*G (q*t/(q+t)) (Z b) x)) :=
    ((GGi (p:=q) (q:=t) (by positivity) (Z b) x).m (G p (Z a) x)).c (fun y=>by rw [norm_sub_rev,mul_assoc];rfl) (by simp only [G,norm_sub_rev x];/-> x : Space  ⊢ √(π / (q + t)) ^ 3 * (rexp (-p * ‖Z a - x‖ ^ 2) * rexp (-(q * t / (q + t)) * ‖Z b - x‖ ^ 2)) = rexp (-p * ‖Z a - x‖ ^ 2) * (rexp (-(q * t / (q + t)) * ‖Z b - x‖ ^ 2) * √(π / (q + t)) ^ 3) -/ ring)
  have B := (GGi (p:=p) (q:=q*t/(q+t)) (by positivity) (Z a) (Z b)).m (√(π/(q+t))^3)
  --> B : HI (fun x => √(π / (q + t)) ^ 3 * (G p (Z a) x * G (q * t / (q + t)) (Z b) x)) (√(π / (q + t)) ^ 3 * (G (p * (q * t / (q + t)) / (p + q * t / (q + t))) (Z b) (Z a) * √(π / (p + q * t / (q + t))) ^ 3))
  have I : Integrable (fun x:Space×Space=>G p (Z a) x.1*G q (Z b) x.2*exp (-t*‖x.1-x.2‖^2)) (volume.prod volume) := by
    refine (integrable_prod_iff (by unfold G;fun_prop)).2 ⟨.of_forall fun x=>(A x).i,B.i.congr (.of_forall fun x=>(A x).e.symm.trans ?_)⟩
    --> x : Space
    --> ⊢ ∫ (x_1 : Space), G p (Z a) x * G q (Z b) x_1 * rexp (-t * ‖x - x_1‖ ^ 2) = (fun x => ∫ (y : Space), ‖G p (Z a) (x, y).1 * G q (Z b) (x, y).2 * rexp (-t * ‖(x, y).1 - (x, y).2‖ ^ 2)‖) x
    simp [G]
  refine ⟨I,(integral_prod _ I).trans ?_⟩
  --> ⊢ ∫ (x : Space) (y : Space), G p (Z a) (x, y).1 * G q (Z b) (x, y).2 * rexp (-t * ‖(x, y).1 - (x, y).2‖ ^ 2) = √(π / p) ^ 3 * √(π / q) ^ 3 * …
  simp only [(A _).e];rw [B.e,G,nZ,mul_comm (exp _)]
  --> ⊢ √(π / (q + t)) ^ 3 * (√(π / (p + q * t / (q + t))) ^ 3 * rexp (-(p * (q * t / (q + t)) / (p + q * t / (q + t))) * (a - b) ^ 2)) = …
  simp only [←mul_assoc,←mul_pow]
  --> ⊢ (√(π / (q + t)) * √(π / (p + q * t / (q + t)))) ^ 3 * … = (√(π / p) * √(π / q) * …) ^ 3 * …
  repeat rw [←sqrt_mul (by positivity)]
  --> ⊢ √(π / (q + t) * (π / (p + q * t / (q + t)))) ^ 3 * … = √(π / p * (π / q) * …) ^ 3 * …
  have e : p+q*t/(q+t)=(p*q/(p+q)+t)*(p+q)/(q+t) := by field_simp;/-> ⊢ p * (q + t) + q * t = p * q + t * (p + q) -/ ring
  rw [e];congr 2
  --> ⊢ √(π / (q + t) * (π / ((p * q / (p + q) + t) * (p + q) / (q + t)))) = …
  · congr 1;/-> ⊢ π / (q + t) * … = π / p * (π / q) * … -/ field_simp
  --> ⊢ -(p * (q * t / (q + t)) / ((p * q / (p + q) + t) * (p + q) / (q + t))) * (a - b) ^ 2 = … * (a - b) ^ 2
  · field_simp
abbrev ek (k:Fin 3) : Space := EuclideanSpace.single k 1
def dd (f:X→ℝ) (i:Fin 6) (k:Fin 3) (x:X) := fderiv ℝ f x (Pi.single i (ek k))
abbrev Sm (f:X→ℝ) := ContDiff ℝ (⊤:ℕ∞) f
lemma ddc {f} (h:Sm f) (i k) : Continuous (dd f i k) := (h.continuous_fderiv (by simp)).clm_apply continuous_const
lemma ZZ : ‖Z (-1.4)-Z 1.4‖=2.8 := by rw [←sqrt_sq (norm_nonneg _),nZ,sqrt_sq_eq_abs];norm_num
lemma pot (x:X) : states.potential x=(∑ i,((∑ j,if j < i then 1/‖x i-x j‖ else 0)-(4/‖x i-Z (-1.4)‖+4/‖x i-Z 1.4‖)))+40/7 := by
  change coulomb [(4,Z (-1.4)),(4,Z 1.4)] x+nuclearRepulsion [(4,Z (-1.4)),(4,Z 1.4)]=_
  congr 1
  · simp [coulomb,←sum_filter,filter_gt_eq_Iio]
  · simp [nuclearRepulsion,ZZ];norm_num
def en (f g:X→ℝ) (x:X) := (∑ i,∑ k,dd f i k x*dd g i k x)/2+states.potential x*(f x*g x)
lemma ene (f) : states.energy f=∫ x,en f f x := by
  simp only [Particles.energy,en,kinetic,dd,sum_div,sq,show ∀ i,states.mass i=1 from fun _=>rfl,mul_one]
lemma dom {f:X→ℝ} (c:Continuous f) (s:HasCompactSupport f) {r:X→ℝ} (h:Integrable fun x:X=>(∏ l,G 1 (Z 0) (x l))/r x) : Integrable fun x=>f x/r x := by
  have p (x:X) : (∏ l,G 1 (Z 0) (x l))≠0 := by unfold G;/-> ⊢ ∏ l, rexp (-1 * ‖x l - Z 0‖ ^ 2) ≠ 0 -/ positivity
  have C : Continuous fun x:X=>f x*(∏ l,G 1 (Z 0) (x l))⁻¹ := c.mul (Continuous.inv₀ (by unfold G;fun_prop) p)
  obtain ⟨b,hb⟩ := C.bounded_above_of_compact_support s.mul_right
  --> b : ℝ;  hb : ∀ (x : X), ‖f x * (∏ l, G 1 (Z 0) (x l))⁻¹‖ ≤ b
  exact (h.bdd_mul C.aestronglyMeasurable (.of_forall hb)).congr (.of_forall fun x=>by have := p x;dsimp only;/-> x : X;  this : ∏ l, G 1 (Z 0) (x l) ≠ 0  ⊢ f x * (∏ l, G 1 (Z 0) (x l))⁻¹ * ((∏ l, G 1 (Z 0) (x l)) / r x) = f x / r x -/ field_simp)
lemma in1 {f:X→ℝ} (c:Continuous f) (s:HasCompactSupport f) (i z) : Integrable fun x=>f x/‖x i-Z z‖ :=
  dom c s (hone (fun _=>Gi one_pos (Z 0)) i (fun y=>‖y-Z z‖⁻¹) (C1 one_pos 0 z)).i
lemma eni {f} (h:Sm f) (s:HasCompactSupport f) : Integrable (en f f) := by
  have c := h.continuous.mul h.continuous
  --> c : Continuous (f * f)
  have t : HasCompactSupport (f*f) := s.mul_right
  refine Integrable.add (Integrable.div_const (integrable_finset_sum _ fun i _=>integrable_finset_sum _ fun k _=>((ddc h i k).mul (ddc h i k)).integrable_of_hasCompactSupport (s.fderiv_apply ℝ _).mul_right) _) ?_
  --> ⊢ Integrable (fun x => states.potential x * (f x * f x)) volume
  simp only [pot,add_mul,sum_mul,sub_mul]
  --> ⊢ Integrable (fun x => ∑ x_1, (∑ i, (if i < x_1 then 1 / ‖x x_1 - x i‖ else 0) * (f x * f x) - (4 / ‖x x_1 - Z (-1.4)‖ * (f x * f x) + 4 / ‖x x_1 - Z 1.4‖ * (f x * f x))) + 40 / 7 * (f x * f x)) volume
  have n (i z) : Integrable fun x:X=>4/‖x i-Z z‖*(f x*f x) := ((in1 c t i z).const_mul 4).congr (.of_forall fun x=>by simp;/-> i : Fin 6;  z : ℝ;  x : X  ⊢ 4 * (f x * f x / ‖x i - Z z‖) = 4 / ‖x i - Z z‖ * (f x * f x) -/ ring)
  refine Integrable.add (integrable_finset_sum _ fun i _=>Integrable.sub (integrable_finset_sum _ fun j _=>?_) ((n _ _).add (n _ _))) ((c.integrable_of_hasCompactSupport t).const_mul _)
  --> i : Fin 6;  x✝¹ : i ∈ univ;  j : Fin 6;  x✝ : j ∈ univ
  --> ⊢ Integrable (fun x => (if j < i then 1 / ‖x i - x j‖ else 0) * (f x * f x)) volume
  split_ifs with e
  --> e : j < i  ⊢ Integrable (fun x => 1 / ‖x i - x j‖ * (f x * f x)) volume
  · exact (dom c t (htwo (fun _=>Gi one_pos (Z 0)) i j e.ne (C2 one_pos one_pos 0 0)).i).congr (.of_forall fun x=>by simp;/-> x : X  ⊢ f x * f x / ‖x i - x j‖ = ‖x i - x j‖⁻¹ * (f x * f x) -/ ring)
  --> e : ¬j < i  ⊢ Integrable (fun x => 0 * (f x * f x)) volume
  · simp
lemma aen (L:X→ₗ[ℝ]ℝ) (v) (h:L v≠0) : ∀ᵐ x,L x≠0 :=
  measure_eq_zero_iff_ae_notMem.1 (Measure.addHaar_submodule volume L.ker fun e=>h (by simp [LinearMap.ker_eq_top.1 e]))
def crd (i:Fin 6) (k:Fin 3) : X→ₗ[ℝ]ℝ := ⟨⟨fun x=>x i k,fun _ _=>rfl⟩,fun _ _=>rfl⟩
lemma ae1 (i k) : ∀ᵐ x:X,x i k≠0 := aen (crd i k) (fun _=>ek k) (by change ek k k≠0;simp)
lemma ae2 (i j) : ∀ᵐ x:X,j < i→x i≠x j := by
  by_cases h:j < i
  · filter_upwards [aen (crd i 0-crd j 0) (Pi.single i (ek 0)) (by change (Pi.single i (ek 0):X) i 0-(Pi.single i (ek 0):X) j 0≠0;simp [h.ne])] with x a _ e
    exact a (show x i 0-x j 0=0 by simp [e])
  · simp [h]
lemma ibp {f g:X→ℝ} (v:X) (F:Integrable f) (I:Integrable g) (m:Measurable g) (h:∀ᵐ x:X,Continuous (fun t:ℝ=>f (x+t•v)) ∧ ∃ s:Set ℝ,s.Countable ∧ ∀ t∉s,HasDerivAt (fun t:ℝ=>f (x+t•v)) (g (x+t•v)) t) : HI g 0 := by
  have J : Integrable (fun z:ℝ×X=>g (z.2+z.1•v)) ((volume.restrict (Set.Ioc 0 1)).prod volume) := by
    refine (integrable_prod_iff (Measurable.aestronglyMeasurable (by fun_prop))).2 ⟨.of_forall fun t=>I.comp_add_right (t•v),?_⟩
    --> ⊢ Integrable (fun x => ∫ (y : X), ‖g ((x, y).2 + (x, y).1 • v)‖) (volume.restrict (Set.Ioc 0 1))
    simp only [integral_add_right_eq_self (fun x=>‖g x‖)];/-> ⊢ Integrable (fun x => ∫ (x : X), ‖g x‖ ∂volume) (volume.restrict (Set.Ioc 0 1)) -/ exact integrable_const _
  have e := (integral_prod _ J).symm.trans (integral_prod_symm _ J)
  --> e : ∫ (x : ℝ) in Set.Ioc 0 1, ∫ (y : X), g ((x, y).2 + (x, y).1 • v) = ∫ (y : X), ∫ (x : ℝ) in Set.Ioc 0 1, g ((x, y).2 + (x, y).1 • v)
  have k : ∫ x:X,∫ t in Set.Ioc (0:ℝ) 1,g (x+t•v)=∫ x,(f (x+v)-f x) := by
    apply integral_congr_ae
    --> ⊢ (fun a => ∫ (t : ℝ) in Set.Ioc 0 1, g (a + t • v)) =ᵐ[volume] fun a => f (a + v) - f a
    filter_upwards [h,J.prod_left_ae] with x ⟨c,s,a,b⟩ j
    --> x : X;  c : Continuous fun t => f (x + t • v);  s : Set ℝ;  a : s.Countable
    --> b : ∀ t ∉ s, HasDerivAt (fun t => f (x + t • v)) (g (x + t • v)) t
    --> j : Integrable (fun x_1 => g (x + x_1 • v)) (volume.restrict (Set.Ioc 0 1))
    --> ⊢ ∫ (t : ℝ) in Set.Ioc 0 1, g (x + t • v) = f (x + v) - f x
    simpa [intervalIntegral.integral_of_le] using integral_eq_of_hasDerivAt_off_countable_of_le _ _ zero_le_one a c.continuousOn (fun t ht=>b t ht.2) ((intervalIntegrable_iff_integrableOn_Ioc_of_le zero_le_one).2 j)
  rw [integral_sub (F.comp_add_right v) F] at k
  --> k : ∫ (x : X), ∫ (t : ℝ) in Set.Ioc 0 1, g (x + t • v) = (∫ (a : X), f (a + v)) - ∫ (a : X), f a
  exact ⟨I,by simpa [integral_add_right_eq_self] using e.trans k⟩
def pA (r:ℝ) : ℝ := (6803200/5764801:ℝ)*r^(10:ℕ)+(-7884288/823543:ℝ)*r^(9:ℕ)+(2530096/84035:ℝ)*r^(8:ℕ)+(-2873712/60025:ℝ)*r^(7:ℕ)+(12911847/300125:ℝ)*r^(6:ℕ)+(-20023699/857500:ℝ)*r^(5:ℕ)+(306389/43750:ℝ)*r^(4:ℕ)+(-159157/109375:ℝ)*r^(3:ℕ)+(-785897/5000000:ℝ)*r^(2:ℕ)+(-4682159/7000000:ℝ)*r^(1:ℕ)+(4:ℝ)*r^(0:ℕ)
def pB (r:ℝ) : ℝ := (2969600/5764801:ℝ)*r^(9:ℕ)+(-81344/16807:ℝ)*r^(8:ℕ)+(8555744/588245:ℝ)*r^(7:ℕ)+(-8405392/420175:ℝ)*r^(6:ℕ)+(4373743/300125:ℝ)*r^(5:ℕ)+(-5165747/857500:ℝ)*r^(4:ℕ)+(764159/612500:ℝ)*r^(3:ℕ)+(-158803/875000:ℝ)*r^(2:ℕ)+(-699809/5000000:ℝ)*r^(1:ℕ)+(-87549/5000000:ℝ)*r^(0:ℕ)
def dA (r:ℝ) : ℝ := (68032000/5764801:ℝ)*r^(9:ℕ)+(-70958592/823543:ℝ)*r^(8:ℕ)+(20240768/84035:ℝ)*r^(7:ℕ)+(-2873712/8575:ℝ)*r^(6:ℕ)+(77471082/300125:ℝ)*r^(5:ℕ)+(-20023699/171500:ℝ)*r^(4:ℕ)+(612778/21875:ℝ)*r^(3:ℕ)+(-477471/109375:ℝ)*r^(2:ℕ)+(-785897/2500000:ℝ)*r^(1:ℕ)+(-4682159/7000000:ℝ)*r^(0:ℕ)
def dB (r:ℝ) : ℝ := (26726400/5764801:ℝ)*r^(8:ℕ)+(-650752/16807:ℝ)*r^(7:ℕ)+(8555744/84035:ℝ)*r^(6:ℕ)+(-50432352/420175:ℝ)*r^(5:ℕ)+(4373743/60025:ℝ)*r^(4:ℕ)+(-5165747/214375:ℝ)*r^(3:ℕ)+(2292477/612500:ℝ)*r^(2:ℕ)+(-158803/437500:ℝ)*r^(1:ℕ)+(-699809/5000000:ℝ)*r^(0:ℕ)
lemma hA (r) : HasDerivAt pA (dA r) r := by
  unfold pA dA
  apply HasDerivAt.congr_deriv
  --> ⊢ HasDerivAt (fun r => 6803200 / 5764801 * r ^ 10 + -7884288 / 823543 * r ^ 9 + 2530096 / 84035 * r ^ 8 + -2873712 / 60025 * r ^ 7 + 12911847 / 300125 * r ^ 6 + -20023699 / 857500 * r ^ 5 + 306389 / 43750 * r ^ 4 + -159157 / 109375 * r ^ 3 + -785897 / 5000000 * r ^ 2 + -4682159 / 7000000 * r ^ 1 + 4 * r ^ 0) ?f' r
  · repeat' first | exact hasDerivAt_const _ _ | exact hasDerivAt_id' _ | exact hasDerivAt_pow _ _ | with_reducible first | apply HasDerivAt.fun_add | apply HasDerivAt.fun_sub | apply HasDerivAt.div_const | apply HasDerivAt.const_mul
  · norm_num;ring
lemma hB (r) : HasDerivAt pB (dB r) r := by
  unfold pB dB
  apply HasDerivAt.congr_deriv
  --> ⊢ HasDerivAt (fun r => 2969600 / 5764801 * r ^ 9 + -81344 / 16807 * r ^ 8 + 8555744 / 588245 * r ^ 7 + -8405392 / 420175 * r ^ 6 + 4373743 / 300125 * r ^ 5 + -5165747 / 857500 * r ^ 4 + 764159 / 612500 * r ^ 3 + -158803 / 875000 * r ^ 2 + -699809 / 5000000 * r ^ 1 + -87549 / 5000000 * r ^ 0) ?f' r
  · repeat' first | exact hasDerivAt_const _ _ | exact hasDerivAt_id' _ | exact hasDerivAt_pow _ _ | with_reducible first | apply HasDerivAt.fun_add | apply HasDerivAt.fun_sub | apply HasDerivAt.div_const | apply HasDerivAt.const_mul
  · norm_num;ring
def ct (P:ℝ→ℝ) (r:ℝ) := if r≤1.4 then P r else 0
lemma ctd {P Q} (h:∀ r,HasDerivAt P (Q r) r) {r:ℝ} (n:r≠1.4) : HasDerivAt (ct P) (ct Q r) r := by
  rcases n.lt_or_gt with a|a
  --> a : r < 1.4
  · rw [ct,if_pos a.le];/-> ⊢ HasDerivAt (ct P) (Q r) r -/ exact (h r).congr_of_eventuallyEq ((eventually_lt_nhds a).mono fun _ b=>if_pos b.le)
  --> a : 1.4 < r
  · rw [ct,if_neg a.not_ge];/-> ⊢ HasDerivAt (ct P) 0 r -/ exact (hasDerivAt_const r (0:ℝ)).congr_of_eventuallyEq ((eventually_gt_nhds a).mono fun _ b=>if_neg b.not_ge)
def FF (e:ℝ) (k:Fin 3) (y:Space) := ct pA ‖y‖*(y k/‖y‖)+e*ct pB ‖y‖
def DF (e:ℝ) (k:Fin 3) (y:Space) := (ct dA ‖y‖*(y k/‖y‖)+e*ct dB ‖y‖)*(y k/‖y‖)+ct pA ‖y‖*(1-(y k/‖y‖)^2)/‖y‖
lemma fld {f} (h:Sm f) (s:HasCompactSupport f) (i k z e) : HI (fun x=>DF e k (x i-Z z)*f x^2+FF e k (x i-Z z)*(2*f x*dd f i k x)) 0 := by
  have c := h.continuous
  --> c : Continuous f
  have c' := ddc h i k
  --> c' : Continuous (dd f i k)
  have ca : Continuous pA := by unfold pA;/-> ⊢ Continuous fun r => 6803200 / 5764801 * r ^ 10 + -7884288 / 823543 * r ^ 9 + 2530096 / 84035 * r ^ 8 + -2873712 / 60025 * r ^ 7 + 12911847 / 300125 * r ^ 6 + -20023699 / 857500 * r ^ 5 + 306389 / 43750 * r ^ 4 + -159157 / 109375 * r ^ 3 + -785897 / 5000000 * r ^ 2 + -4682159 / 7000000 * r ^ 1 + 4 * r ^ 0 -/ fun_prop
  have cb : Continuous pB := by unfold pB;/-> ⊢ Continuous fun r => 2969600 / 5764801 * r ^ 9 + -81344 / 16807 * r ^ 8 + 8555744 / 588245 * r ^ 7 + -8405392 / 420175 * r ^ 6 + 4373743 / 300125 * r ^ 5 + -5165747 / 857500 * r ^ 4 + 764159 / 612500 * r ^ 3 + -158803 / 875000 * r ^ 2 + -699809 / 5000000 * r ^ 1 + -87549 / 5000000 * r ^ 0 -/ fun_prop
  have da : Continuous dA := by unfold dA;/-> ⊢ Continuous fun r => 68032000 / 5764801 * r ^ 9 + -70958592 / 823543 * r ^ 8 + 20240768 / 84035 * r ^ 7 + -2873712 / 8575 * r ^ 6 + 77471082 / 300125 * r ^ 5 + -20023699 / 171500 * r ^ 4 + 612778 / 21875 * r ^ 3 + -477471 / 109375 * r ^ 2 + -785897 / 2500000 * r ^ 1 + -4682159 / 7000000 * r ^ 0 -/ fun_prop
  have db : Continuous dB := by unfold dB;/-> ⊢ Continuous fun r => 26726400 / 5764801 * r ^ 8 + -650752 / 16807 * r ^ 7 + 8555744 / 84035 * r ^ 6 + -50432352 / 420175 * r ^ 5 + 4373743 / 60025 * r ^ 4 + -5165747 / 214375 * r ^ 3 + 2292477 / 612500 * r ^ 2 + -158803 / 437500 * r ^ 1 + -699809 / 5000000 * r ^ 0 -/ fun_prop
  have m {P} (p:Continuous P) : Measurable (ct P) := Measurable.ite measurableSet_Iic p.measurable measurable_const
  have ka : Continuous (ct pA) := ca.if_le continuous_const continuous_id continuous_const (by rintro x (rfl:x=1.4);/-> ⊢ pA 1.4 = 0 -/ norm_num [pA])
  have kb : Continuous (ct pB) := cb.if_le continuous_const continuous_id continuous_const (by rintro x (rfl:x=1.4);/-> ⊢ pB 1.4 = 0 -/ norm_num [pB])
  have b {P} (p:Continuous P) {g:X→ℝ} (I:Integrable g) : Integrable fun x=>ct P ‖x i-Z z‖*g x := by
    obtain ⟨C,H⟩ := (isCompact_Icc (a:=(0:ℝ)) (b:=1.4)).exists_bound_of_continuousOn p.continuousOn
    --> C : ℝ;  H : ∀ x ∈ Set.Icc 0 1.4, ‖P x‖ ≤ C
    refine I.bdd_mul (c:=max C 0) ((m p).comp (by fun_prop)).aestronglyMeasurable (.of_forall fun x=>?_)
    --> x : X  ⊢ ‖ct P ‖x i - Z z‖‖ ≤ max C 0
    unfold ct;split_ifs with l
    --> l : ‖x i - Z z‖ ≤ 1.4  ⊢ ‖P ‖x i - Z z‖‖ ≤ max C 0
    exacts [le_max_of_le_left (H _ ⟨norm_nonneg _,l⟩),by simp]
  have n {g:X→ℝ} (I:Integrable g) : Integrable fun x=>(x i-Z z) k/‖x i-Z z‖*g x :=
    I.bdd_mul (c:=1) (Measurable.aestronglyMeasurable (by fun_prop)) (.of_forall fun x=>by rw [norm_div,norm_norm];/-> g : X → ℝ;  I : Integrable g volume;  x : X  ⊢ ‖(x i - Z z).ofLp k‖ / ‖x i - Z z‖ ≤ 1 -/ exact div_le_one_of_le₀ (PiLp.norm_apply_le _ _) (norm_nonneg _))
  have F {g:X→ℝ} (I:Integrable g) : Integrable fun x=>FF e k (x i-Z z)*g x := ((b ca (n I)).add ((b cb I).const_mul e)).congr (.of_forall fun x=>by simp [FF];/-> g : X → ℝ;  I : Integrable g volume;  x : X  ⊢ ct pA ‖x i - Z z‖ * (((x i).ofLp k - (Z z).ofLp k) / ‖x i - Z z‖ * g x) + e * (ct pB ‖x i - Z z‖ * g x) = (ct pA ‖x i - Z z‖ * (((x i).ofLp k - (Z z).ofLp k) / ‖x i - Z z‖) + e * ct pB ‖x i - Z z‖) * g x -/ ring)
  have I : Integrable (f*f) := (c.mul c).integrable_of_hasCompactSupport s.mul_right
  have J := b ca (in1 (c.mul c) s.mul_right i z)
  --> J : Integrable (fun x => ct pA ‖x i - Z z‖ * ((f * f) x / ‖x i - Z z‖)) volume
  refine ibp (Pi.single i (ek k)) (F I) (Integrable.add ?_ (F (Continuous.integrable_of_hasCompactSupport (by fun_prop) s.mul_left.mul_right))) (by have := m da;have := m db;unfold DF FF;fun_prop) ?_
  --> ⊢ Integrable (fun x => DF e k (x i - Z z) * f x ^ 2) volume
  · exact ((n ((b da (n I)).add ((b db I).const_mul e))).add (J.sub (n (n J)))).congr (.of_forall fun x=>by simp [DF];/-> x : X  ⊢ (long) -/ ring)
  filter_upwards [ae1 i 0,ae1 i 1] with x x0 x1
  --> x : X;  x0 : (x i).ofLp 0 ≠ 0;  x1 : (x i).ofLp 1 ≠ 0  ⊢ (long)
  let Y (t:ℝ) : Space := (x+t•(Pi.single i (ek k):X)) i-Z z
  have y (t) : Y t=x i+t•ek k-Z z := by simp [Y]
  have N (t) : ‖Y t‖≠0 := by
    intro e;rw [norm_eq_zero,y] at e
    --> F : ∀ {g : X → ℝ}, Integrable g volume → Integrable (fun x => FF e✝ k (x i - Z z) * g x) volume
    --> e : x i + t • ek k - Z z = 0  ⊢ False
    have a := congrArg (fun v:Space=>v 0) e
    --> a : (x i + t • ek k - Z z).ofLp 0 = WithLp.ofLp 0 0
    have b := congrArg (fun v:Space=>v 1) e
    --> b : (x i + t • ek k - Z z).ofLp 1 = WithLp.ofLp 0 1
    fin_cases k <;> simp [Z,x0,x1] at a b
  have q (t) : ‖Y t‖^2=(t+Y 0 k)^2+(‖Y 0‖^2-Y 0 k^2) := by
    simp only [ns,y,Fin.sum_univ_three];/-> ⊢ (x i + t • ek k - Z z).ofLp 0 ^ 2 + (x i + t • ek k - Z z).ofLp 1 ^ 2 + (x i + t • ek k - Z z).ofLp 2 ^ 2 = (t + (x i + 0 • ek k - Z z).ofLp k) ^ 2 + ((x i + 0 • ek k - Z z).ofLp 0 ^ 2 + (x i + 0 • ek k - Z z).ofLp 1 ^ 2 + (x i + 0 • ek k - Z z).ofLp 2 ^ 2 - (x i + 0 • ek k - Z z).ofLp k ^ 2) -/ fin_cases k <;> simp <;> ring
  have yk (t) : Y t k=t+Y 0 k := by simp [y];/-> ⊢ (x i).ofLp k + t - (Z z).ofLp k = t + ((x i).ofLp k - (Z z).ofLp k) -/ ring
  generalize Y 0 k=u at q yk
  --> u : ℝ;  q : ∀ (t : ℝ), ‖Y t‖ ^ 2 = (t + u) ^ 2 + (‖Y 0‖ ^ 2 - u ^ 2)
  --> yk : ∀ (t : ℝ), (Y t).ofLp k = t + u  ⊢ (long)
  generalize ‖Y 0‖^2-u^2=w at q
  --> w : ℝ;  q : ∀ (t : ℝ), ‖Y t‖ ^ 2 = (t + u) ^ 2 + w  ⊢ (long)
  have dy (t) : HasDerivAt (fun t=>Y t k) 1 t := by simp only [yk];/-> ⊢ HasDerivAt (fun t => t + u) 1 t -/ exact (hasDerivAt_id' t).add_const u
  have dn (t) : HasDerivAt (fun t=>‖Y t‖) (Y t k/‖Y t‖) t := by
    have := ((((hasDerivAt_id' t).add_const u).fun_pow 2).add_const w).sqrt (by rw [←q];/-> ⊢ ‖Y t‖ ^ 2 ≠ 0 -/ exact pow_ne_zero _ (N t))
    --> this : HasDerivAt (fun y => √((y + u) ^ 2 + w)) (↑2 * (t + u) ^ (2 - 1) * 1 / (2 * √((t + u) ^ 2 + w))) t
    simp only [←q,sqrt_sq (norm_nonneg _)] at this
    --> this : HasDerivAt (fun y => ‖Y y‖) (↑2 * (t + u) ^ (2 - 1) * 1 / (2 * ‖Y t‖)) t
    exact this.congr_deriv (by rw [yk];norm_num;/-> ⊢ 2 * (t + u) / (2 * ‖Y t‖) = (t + u) / ‖Y t‖ -/ ring)
  have cy : Continuous Y := by fun_prop
  refine ⟨Continuous.mul (((ka.comp cy.norm).mul (Continuous.div (by fun_prop) cy.norm N)).add (continuous_const.mul (kb.comp cy.norm))) ((c.mul c).comp (by fun_prop)),{√(1.4^2-w)-u,-√(1.4^2-w)-u},(Set.toFinite _).countable,fun t ht=>?_⟩
  --> t : ℝ;  ht : t ∉ {√(1.4 ^ 2 - w) - u, -√(1.4 ^ 2 - w) - u}
  --> ⊢ HasDerivAt (fun t => FF e k ((x + t • Pi.single i (ek k)) i - Z z) * (f * f) (x + t • Pi.single i (ek k))) (DF e k ((x + t • Pi.single i (ek k)) i - Z z) * f (x + t • Pi.single i (ek k)) ^ 2 + FF e k ((x + t • Pi.single i (ek k)) i - Z z) * (2 * f (x + t • Pi.single i (ek k)) * dd f i k (x + t • Pi.single i (ek k)))) t
  have ne : ‖Y t‖≠1.4 := by
    intro e;apply ht;rw [←e,q,add_sub_cancel_right,sqrt_sq_eq_abs]
    --> F : ∀ {g : X → ℝ}, Integrable g volume → Integrable (fun x => FF e✝ k (x i - Z z) * g x) volume
    --> e : ‖Y t‖ = 1.4  ⊢ t ∈ {|t + u| - u, -|t + u| - u}
    rcases abs_choice (t+u) with a|a <;> simp [a]
  have df : HasDerivAt (fun t:ℝ=>f (x+t•(Pi.single i (ek k):X))) (dd f i k (x+t•(Pi.single i (ek k):X))) t :=
    (h.differentiable (by simp) _).hasFDerivAt.comp_hasDerivAt t ((((hasDerivAt_id' t).smul_const _).const_add x).congr_deriv (one_smul _ _))
  refine (((((ctd hA ne).comp t (dn t)).fun_mul ((dy t).fun_div (dn t) (N t))).fun_add (((ctd hB ne).comp t (dn t)).const_mul e)).fun_mul (df.fun_mul df)).congr_deriv ?_
  change _=DF e k (Y t)*_+FF e k (Y t)*_
  have := N t
  --> this : ‖Y t‖ ≠ 0  ⊢ (long)
  simp only [DF,FF,Function.comp];field_simp;ring
def res (u r:ℝ) := (dA r+u*dB r-(pA r+u*pB r)^2)/2+((6803200/5764801:ℝ)*r^(9:ℕ)+(-7884288/823543:ℝ)*r^(8:ℕ)+(2530096/84035:ℝ)*r^(7:ℕ)+(-2873712/60025:ℝ)*r^(6:ℕ)+(12911847/300125:ℝ)*r^(5:ℕ)+(-20023699/857500:ℝ)*r^(4:ℕ)+(306389/43750:ℝ)*r^(3:ℕ)+(-159157/109375:ℝ)*r^(2:ℕ)+(-785897/5000000:ℝ)*r^(1:ℕ)+(-4682159/7000000:ℝ)*r^(0:ℕ))-2.18*r-(-10.4323)
lemma bp (r:ℝ) (h0:0≤r) (h1:r≤1.4) : 0≤res 1 r*(2.8-r)-4 := by
  suffices H : … (the rest is mostly numbers)

lemma bm (r:ℝ) (h0:0≤r) (h1:r≤1.4) : 0≤res (-1) r*(2.8+r)-4 := by
  suffices H : … (the rest is mostly numbers)

def W (e:ℝ) (y:Space) := ∑ k,(DF (Z e k) k y-FF (Z e k) k y^2)
lemma out {y:Space} (h:1.4≤‖y‖) (e k) : FF e k y=0 := by
  rcases h.eq_or_lt with h|h
  --> h : 1.4 = ‖y‖
  · rw [FF,←h];/-> ⊢ ct pA 1.4 * (y.ofLp k / 1.4) + e * ct pB 1.4 = 0 -/ norm_num [ct,pA,pB]
  --> h : 1.4 < ‖y‖
  · simp [FF,ct,h.not_ge]
lemma W0 {y:Space} (h:1.4<‖y‖) (e) : W e y=0 := by simp [W,DF,FF,ct,h.not_ge]
lemma W1 (y:Space) (e b:ℝ) (he:e^2=1) (h0:0<‖y‖) (h:‖y‖≤1.4) (b0:0<b) (hb:b^2=2.8^2+‖y‖^2-5.6*e*y 2) : -10.4323+2.18*‖y‖+4/‖y‖+4/b≤W e y/2 := by
  have n := ns y
  --> n : ‖y‖ ^ 2 = ∑ k, y.ofLp k ^ 2
  rw [Fin.sum_univ_three] at n
  --> n : ‖y‖ ^ 2 = y.ofLp 0 ^ 2 + y.ofLp 1 ^ 2 + y.ofLp 2 ^ 2
  generalize hr:‖y‖=r at *
  --> r : ℝ;  hr : ‖y‖ = r;  h0 : 0 < r;  h : r ≤ 1.4;  hb : b ^ 2 = 2.8 ^ 2 + r ^ 2 - 5.6 * e * y.ofLp 2
  --> n : r ^ 2 = y.ofLp 0 ^ 2 + y.ofLp 1 ^ 2 + y.ofLp 2 ^ 2
  --> ⊢ -10.4323 + 2.18 * r + 4 / r + 4 / b ≤ W e y / 2
  obtain ⟨u,hu⟩ : ∃ u,u=e*y 2/r := ⟨_,rfl⟩
  have u2 : u^2≤1 := by rw [hu,div_pow,mul_pow,he,div_le_one (by positivity)];/-> ⊢ 1 * y.ofLp 2 ^ 2 ≤ r ^ 2 -/ nlinarith only [n,sq_nonneg (y 0),sq_nonneg (y 1)]
  have u0 : 0≤1+u := by nlinarith only [u2]
  have u1 : 0≤1-u := by nlinarith only [u2]
  have B : b^2=2.8^2+r^2-5.6*r*u := by rw [hb,hu];/-> ⊢ 2.8 ^ 2 + r ^ 2 - 5.6 * e * y.ofLp 2 = 2.8 ^ 2 + r ^ 2 - 5.6 * r * (e * y.ofLp 2 / r) -/ field_simp
  have w : W e y=dA r+2*pA r/r+dB r*u-pA r^2-pB r^2-2*pA r*pB r*u := by
    simp [W,DF,FF,ct,hr,h,Fin.sum_univ_three,Z,hu]
    have : y 0^2=r^2-y 1^2-y 2^2 := by linarith
    field_simp;ring_nf;simp only [this,he];ring
  have a : pA r=4+r*((6803200/5764801:ℝ)*r^(9:ℕ)+(-7884288/823543:ℝ)*r^(8:ℕ)+(2530096/84035:ℝ)*r^(7:ℕ)+(-2873712/60025:ℝ)*r^(6:ℕ)+(12911847/300125:ℝ)*r^(5:ℕ)+(-20023699/857500:ℝ)*r^(4:ℕ)+(306389/43750:ℝ)*r^(3:ℕ)+(-159157/109375:ℝ)*r^(2:ℕ)+(-785897/5000000:ℝ)*r^(1:ℕ)+(-4682159/7000000:ℝ)*r^(0:ℕ)) := by unfold pA;/-> ⊢ 6803200 / 5764801 * r ^ 10 + -7884288 / 823543 * r ^ 9 + 2530096 / 84035 * r ^ 8 + -2873712 / 60025 * r ^ 7 + 12911847 / 300125 * r ^ 6 + -20023699 / 857500 * r ^ 5 + 306389 / 43750 * r ^ 4 + -159157 / 109375 * r ^ 3 + -785897 / 5000000 * r ^ 2 + -4682159 / 7000000 * r ^ 1 + 4 * r ^ 0 = … -/ ring
  have w2 : W e y/2= -10.4323+2.18*r+4/r+((1+u)*res 1 r+(1-u)*res (-1) r)/2 := by
    rw [w];unfold res;generalize ((6803200/5764801:ℝ)*r^(9:ℕ)+(-7884288/823543:ℝ)*r^(8:ℕ)+(2530096/84035:ℝ)*r^(7:ℕ)+(-2873712/60025:ℝ)*r^(6:ℕ)+(12911847/300125:ℝ)*r^(5:ℕ)+(-20023699/857500:ℝ)*r^(4:ℕ)+(306389/43750:ℝ)*r^(3:ℕ)+(-159157/109375:ℝ)*r^(2:ℕ)+(-785897/5000000:ℝ)*r^(1:ℕ)+(-4682159/7000000:ℝ)*r^(0:ℕ))=q at a ⊢;rw [a];field_simp;/-> q : ℝ;  a : pA r = 4 + r * q  ⊢ 2 * (dA r * r + 2 * (4 + r * q) + r * dB r * u - r * (4 + r * q) ^ 2 - r * pB r ^ 2 - 2 * r * (4 + r * q) * u * pB r) = 2 ^ 2 * (r * (-10.4323 + r * 2.18) + 4) + r * ((1 + u) * (dA r + dB r - (4 + r * q + pB r) ^ 2 + 2 * q - 2 * r * 2.18 - -(2 * 10.4323)) + (1 - u) * (dA r + -dB r - (4 + r * q + -pB r) ^ 2 + 2 * q - 2 * r * 2.18 - -(2 * 10.4323))) -/ ring
  have r1 : 0<2.8-r := by linarith
  have p := mul_le_mul_of_nonneg_left ((div_le_iff₀ r1).2 (sub_nonneg.1 (bp r h0.le h))) u0
  --> p : (1 + u) * (4 / (2.8 - r)) ≤ (1 + u) * res 1 r
  have m := mul_le_mul_of_nonneg_left ((div_le_iff₀ (by positivity)).2 (sub_nonneg.1 (bm r h0.le h))) u1
  --> m : (1 - u) * (4 / (2.8 + r)) ≤ (1 - u) * res (-1) r
  have l : 2.8-r≤b := le_of_sq_le_sq (by nlinarith only [B,mul_nonneg h0.le u1]) b0.le
  have l' : b≤2.8+r := le_of_sq_le_sq (by nlinarith only [B,mul_nonneg h0.le u0]) (by positivity)
  have : 4/b≤((1+u)*(4/(2.8-r))+(1-u)*(4/(2.8+r)))/2 := by
    have := mul_nonneg (mul_nonneg (sub_nonneg.2 l) (sub_nonneg.2 l')) (show 0≤b+5.6 by positivity)
    --> this : 0 ≤ (b - (2.8 - r)) * (2.8 + r - b) * (b + 5.6)
    field_simp;/-> ⊢ (2.8 - r) * (2.8 + r) * 2 ≤ b * ((1 + u) * (2.8 + r) + (2.8 - r) * (1 - u)) -/ nlinarith only [this,congrArg (b*·) B]
  linarith only [this,p,m,w2]
def dm (y:Space) := min ‖y-Z (-1.4)‖ ‖y-Z 1.4‖
lemma nz (y:Space) (z) : ‖y-Z z‖^2=y 0^2+y 1^2+(y 2-z)^2 := by simp [ns,Z,Fin.sum_univ_three]
lemma nl {y:Space} (h:y 0≠0) (z) : |y 2-z|<‖y-Z z‖ := abs_lt_of_sq_lt_sq (by rw [nz];exact lt_add_of_pos_left _ (by positivity)) (norm_nonneg _)
lemma tri {y:Space} (h:y 0≠0) : 2.8<‖y-Z (-1.4)‖+‖y-Z 1.4‖ := by linarith [(abs_lt.1 (nl h 1.4)).1,(abs_lt.1 (nl h (-1.4))).2]
lemma one (y:Space) (h:y 0≠0) : -10.4323+2.18*min (dm y) 3.826+4/‖y-Z (-1.4)‖+4/‖y-Z 1.4‖≤(W 1 (y-Z (-1.4))+W (-1) (y-Z 1.4))/2 := by
  have t := tri h
  --> t : 2.8 < ‖y - Z (-1.4)‖ + ‖y - Z 1.4‖
  have p (z) := (abs_nonneg _).trans_lt (nl h z)
  --> p : ∀ (z : (fun x => ℝ) 2), 0 < ‖y - Z z‖
  obtain ⟨a,b⟩ := le_min_iff.1 (min_le_left (dm y) 3.826)
  --> a : min (dm y) 3.826 ≤ ‖y - Z (-1.4)‖;  b : min (dm y) 3.826 ≤ ‖y - Z 1.4‖
  have c := min_le_right (dm y) 3.826
  --> c : min (dm y) 3.826 ≤ 3.826
  generalize min (dm y) 3.826=m at *
  --> m : ℝ;  a : m ≤ ‖y - Z (-1.4)‖;  b : m ≤ ‖y - Z 1.4‖;  c : m ≤ 3.826
  --> ⊢ -10.4323 + 2.18 * m + 4 / ‖y - Z (-1.4)‖ + 4 / ‖y - Z 1.4‖ ≤ (W 1 (y - Z (-1.4)) + W (-1) (y - Z 1.4)) / 2
  rcases le_or_gt ‖y-Z (-1.4)‖ 1.4 with l|l
  --> l : ‖y - Z (-1.4)‖ ≤ 1.4
  · rw [W0 (y:=y-Z 1.4) (by linarith)]
    --> ⊢ -10.4323 + 2.18 * m + 4 / ‖y - Z (-1.4)‖ + 4 / ‖y - Z 1.4‖ ≤ (W 1 (y - Z (-1.4)) + 0) / 2
    linarith [W1 _ 1 _ (by norm_num) (p _) l (p 1.4) (by rw [nz,nz];simp [Z];/-> ⊢ y.ofLp 0 ^ 2 + y.ofLp 1 ^ 2 + (y.ofLp 2 - 1.4) ^ 2 = 2.8 ^ 2 + (y.ofLp 0 ^ 2 + y.ofLp 1 ^ 2 + (y.ofLp 2 + 1.4) ^ 2) - 5.6 * (y.ofLp 2 + 1.4) -/ ring)]
  --> l : 1.4 < ‖y - Z (-1.4)‖
  rw [W0 l]
  --> ⊢ -10.4323 + 2.18 * m + 4 / ‖y - Z (-1.4)‖ + 4 / ‖y - Z 1.4‖ ≤ (0 + W (-1) (y - Z 1.4)) / 2
  rcases le_or_gt ‖y-Z 1.4‖ 1.4 with k|k
  --> k : ‖y - Z 1.4‖ ≤ 1.4
  · linarith [W1 _ (-1) _ (by norm_num) (p _) k (p (-1.4)) (by rw [nz,nz];simp [Z];/-> ⊢ y.ofLp 0 ^ 2 + y.ofLp 1 ^ 2 + (y.ofLp 2 + 1.4) ^ 2 = 2.8 ^ 2 + (y.ofLp 0 ^ 2 + y.ofLp 1 ^ 2 + (y.ofLp 2 - 1.4) ^ 2) + 5.6 * (y.ofLp 2 - 1.4) -/ ring)]
  --> k : 1.4 < ‖y - Z 1.4‖
  rw [W0 k]
  --> ⊢ -10.4323 + 2.18 * m + 4 / ‖y - Z (-1.4)‖ + 4 / ‖y - Z 1.4‖ ≤ (0 + 0) / 2
  have A := div_le_div_of_nonneg_left (a:=(4:ℝ)) (by norm_num) (by positivity) (max_le a l.le)
  --> A : 4 / ‖y - Z (-1.4)‖ ≤ 4 / max m 1.4
  have B := div_le_div_of_nonneg_left (a:=(4:ℝ)) (by norm_num) (by positivity) (max_le b k.le)
  --> B : 4 / ‖y - Z 1.4‖ ≤ 4 / max m 1.4
  have C : max m 1.4≤3.826 := max_le c (by norm_num)
  have : 4/max m 1.4≤(-(-10.4323)-2.18*max m 1.4)/2 := by rw [div_le_iff₀ (by positivity)];/-> ⊢ 4 ≤ (- -10.4323 - 2.18 * max m 1.4) / 2 * max m 1.4 -/ nlinarith only [C,le_max_right m 1.4]
  linarith [le_max_left m 1.4]
def tt (n:ℕ) (a b:Bool) : ℝ := if a=b then ([0, 0, 1.3472, 0.9763, 0.816, 0.7226, 0.6603]:List ℝ).getD (if a then n else 6-n) 0 else 0.302
def pb (t R a b:ℝ) := min (2*t-t^2*R) (t^2*3.826)-t^2*(a+b)
lemma pair (t R a b r:ℝ) (ha:0≤a) (hb:0≤b) (h:0<r) (l:r≤a+R+b) : pb t R (min a 3.826) (min b 3.826)≤1/r := by
  have A : 2*t-t^2*r≤1/r := by rw [le_div_iff₀ h];/-> ⊢ (2 * t - t ^ 2 * r) * r ≤ 1 -/ nlinarith [sq_nonneg (t*r-1)]
  have B : 0<1/r := by positivity
  have := min_le_left (2*t-t^2*R) (t^2*3.826)
  --> this : min (2 * t - t ^ 2 * R) (t ^ 2 * 3.826) ≤ 2 * t - t ^ 2 * R
  have := min_le_right (2*t-t^2*R) (t^2*3.826)
  --> this : min (2 * t - t ^ 2 * R) (t ^ 2 * 3.826) ≤ t ^ 2 * 3.826
  have s := sq_nonneg t
  --> s : 0 ≤ t ^ 2
  rcases min_choice a 3.826 with e|e <;> rcases min_choice b 3.826 with f|f <;> rw [e,f,pb] <;> nlinarith [mul_nonneg s ha,mul_nonneg s hb,mul_le_mul_of_nonneg_left l s]
lemma comb (s:Fin 6→Bool) (m:Fin 6→ℝ) (h:∀ i,0≤ m i) : 14.8532-2.18*∑ i,m i≤∑ i,∑ j,if j < i then pb (tt (∑ l,(s l).toNat) (s i) (s j)) (if s i=s j then 0 else 2.8) (m i) (m j) else 0 := by
  simp only [Fin.sum_univ_six,Fin.reduceLT,if_true,if_false,lt_self_iff_false]
  cases s 0 <;> cases s 1 <;> cases s 2 <;> cases s 3 <;> cases s 4 <;> cases s 5 <;> norm_num [tt,pb] <;> linarith [h 0,h 1,h 2,h 3,h 4,h 5]
lemma rep (x:X) (h:∀ i j,j < i→x i≠x j) : 14.8532-2.18*∑ i,min (dm (x i)) 3.826≤∑ i,∑ j,if j < i then 1/‖x i-x j‖ else 0 := by
  have p (y) : 0≤dm y := by unfold dm;/-> ⊢ 0 ≤ min ‖y - Z (-1.4)‖ ‖y - Z 1.4‖ -/ positivity
  let N (b:Bool) := if b then Z (-1.4) else Z 1.4
  have this (i) : ∃ b,dm (x i)=‖x i-N b‖ := (min_choice _ _).elim (fun h=>⟨true,h⟩) (fun h=>⟨false,h⟩)
  choose s e using this
  --> s : Fin 6 → Bool;  e : ∀ (i : Fin 6), dm (x i) = ‖x i - N (s i)‖
  refine (comb s _ fun i=>le_min (p _) (by norm_num)).trans (sum_le_sum fun i _=>sum_le_sum fun j _=>?_)
  --> i : Fin 6;  x✝¹ : i ∈ univ;  j : Fin 6;  x✝ : j ∈ univ
  --> ⊢ (if j < i then pb (tt (∑ l, (s l).toNat) (s i) (s j)) (if s i = s j then 0 else 2.8) (min (dm (x i)) 3.826) (min (dm (x j)) 3.826) else 0) ≤ …
  by_cases l:j < i
  --> l : j < i
  · rw [if_pos l,if_pos l]
    --> ⊢ … ≤ 1 / ‖x i - x j‖
    refine pair _ _ _ _ _ (p _) (p _) (norm_pos_iff.2 (sub_ne_zero.2 (h i j l))) ?_
    --> ⊢ ‖x i - x j‖ ≤ (dm (x i) + if s i = s j then 0 else 2.8) + dm (x j)
    have : (if s i=s j then 0 else 2.8)=‖N (s i)-N (s j)‖ := by cases s i <;> cases s j <;> simp [N,ZZ,norm_sub_rev (Z 1.4) (Z (-1.4))]
    rw [this,e,e,norm_sub_rev (x j)];simp only [←dist_eq_norm];/-> ⊢ dist (x i) (x j) ≤ dist (x i) (N (s i)) + dist (N (s i)) (N (s j)) + dist (N (s j)) (x j) -/ exact dist_triangle4 _ _ _ _
  --> l : ¬j < i
  · simp [l]
lemma lower {f} (H:states.IsState f) : -42.0264≤ states.energy f := by
  obtain ⟨h,s,-,n⟩ := H
  --> h : ContDiff ℝ (↑⊤) f;  s : HasCompactSupport f;  n : ∫ (x : Fin 6 → Space), f x ^ 2 = 1
  have N : HI (fun x=>f x^2) 1 := ⟨.of_integral_ne_zero (by simp [n]),n⟩
  have I := (HI.mk (eni h s) (ene f).symm).add (hs univ fun i=>(hs univ fun k=>(fld h s i k (-1.4) (Z 1 k)).add (fld h s i k 1.4 (Z (-1) k))).d 2)
  --> I : HI (fun x => en f f x + ∑ i, (∑ i_1, (DF ((Z 1).ofLp i_1) i_1 (x i - Z (-1.4)) * f x ^ 2 + FF ((Z 1).ofLp i_1) i_1 (x i - Z (-1.4)) * (2 * f x * dd f i i_1 x) + (DF ((Z (-1)).ofLp i_1) i_1 (x i - Z 1.4) * f x ^ 2 + FF ((Z (-1)).ofLp i_1) i_1 (x i - Z 1.4) * (2 * f x * dd f i i_1 x)))) / 2) (states.energy f + ∑ i, (∑ i, (0 + 0)) / 2)
  have := integral_mono_ae (N.m (-42.0264)).i I.i (by
    --> ⊢ (fun x => -42.0264 * f x ^ 2) ≤ᵐ[volume] fun x => en f f x + ∑ i, (∑ i_1, (DF ((Z 1).ofLp i_1) i_1 (x i - Z (-1.4)) * f x ^ 2 + FF ((Z 1).ofLp i_1) i_1 (x i - Z (-1.4)) * (2 * f x * dd f i i_1 x) + (DF ((Z (-1)).ofLp i_1) i_1 (x i - Z 1.4) * f x ^ 2 + FF ((Z (-1)).ofLp i_1) i_1 (x i - Z 1.4) * (2 * f x * dd f i i_1 x)))) / 2
    filter_upwards [ae_all_iff.2 fun i=>ae1 i 0,ae_all_iff.2 fun i=>ae_all_iff.2 (ae2 i)] with x a b
    --> x : Fin 6 → Space;  a : ∀ (i : Fin 6), (x i).ofLp 0 ≠ 0;  b : ∀ (i i_1 : Fin 6), i_1 < i → x i ≠ x i_1
    --> ⊢ -42.0264 * f x ^ 2 ≤ …
    have P : -42.0264≤ states.potential x+∑ i,(W 1 (x i-Z (-1.4))+W (-1) (x i-Z 1.4))/2 := by
      have A := sum_le_sum (s:=univ) fun i _=>one (x i) (a i)
      --> A : ∑ i, (-10.4323 + 2.18 * min (dm (x i)) 3.826 + 4 / ‖x i - Z (-1.4)‖ + 4 / ‖x i - Z 1.4‖) ≤ ∑ i, (W 1 (x i - Z (-1.4)) + W (-1) (x i - Z 1.4)) / 2
      have B := rep x b
      --> B : 14.8532 - 2.18 * ∑ i, min (dm (x i)) 3.826 ≤ ∑ i, ∑ j, if j < i then 1 / ‖x i - x j‖ else 0
      rw [pot];simp only [Fin.sum_univ_six] at A B ⊢;linarith
    have Q (i k) : FF (Z 1 k) k (x i-Z (-1.4))*FF (Z (-1) k) k (x i-Z 1.4)*2*f x^2≤(dd f i k x+(FF (Z 1 k) k (x i-Z (-1.4))+FF (Z (-1) k) k (x i-Z 1.4))*f x)^2 := by
      refine le_trans ?_ (sq_nonneg _)
      --> ⊢ FF ((Z 1).ofLp k) k (x i - Z (-1.4)) * FF ((Z (-1)).ofLp k) k (x i - Z 1.4) * 2 * f x ^ 2 ≤ 0
      rcases le_total 1.4 ‖x i-Z 1.4‖ with l|l
      --> l : 1.4 ≤ ‖x i - Z 1.4‖
      · simp [out l]
      --> l : ‖x i - Z 1.4‖ ≤ 1.4
      · simp [out (y:=x i-Z (-1.4)) (by linarith [tri (a i)])]
    have A := sum_le_sum (s:=univ) fun i _=>sum_le_sum (s:=univ) fun k _=>Q i k
    --> A : ∑ i, ∑ i_1, FF ((Z 1).ofLp i_1) i_1 (x i - Z (-1.4)) * FF ((Z (-1)).ofLp i_1) i_1 (x i - Z 1.4) * 2 * f x ^ 2 ≤ ∑ i, ∑ i_1, (dd f i i_1 x + (FF ((Z 1).ofLp i_1) i_1 (x i - Z (-1.4)) + FF ((Z (-1)).ofLp i_1) i_1 (x i - Z 1.4)) * f x) ^ 2
    have B := mul_le_mul_of_nonneg_right P (sq_nonneg (f x))
    --> B : -42.0264 * f x ^ 2 ≤ (states.potential x + ∑ i, (W 1 (x i - Z (-1.4)) + W (-1) (x i - Z 1.4)) / 2) * f x ^ 2
    simp only [en,W,Fin.sum_univ_six,Fin.sum_univ_three] at A B ⊢
    linear_combination A/2+B)
  --> this : ∫ (x : Fin 6 → Space), -42.0264 * f x ^ 2 ≤ ∫ (x : Fin 6 → Space), en f f x + ∑ i, (∑ i_1, (DF ((Z 1).ofLp i_1) i_1 (x i - Z (-1.4)) * f x ^ 2 + FF ((Z 1).ofLp i_1) i_1 (x i - Z (-1.4)) * (2 * f x * dd f i i_1 x) + (DF ((Z (-1)).ofLp i_1) i_1 (x i - Z 1.4) * f x ^ 2 + FF ((Z (-1)).ofLp i_1) i_1 (x i - Z 1.4) * (2 * f x * dd f i i_1 x)))) / 2
  rw [I.e,(N.m _).e] at this;/-> this : -42.0264 * 1 ≤ states.energy f + ∑ i, (∑ i, (0 + 0)) / 2 -/ simpa using this
section
open Numerics
lemma ppp (a b) : 0<pp a b := by unfold pp al;/-> ⊢ 0 < rexp (al0 (a / 2)) + rexp (al0 (b / 2)) -/ positivity
def gp (a:ℕ) := G (al a) (Z (zz a))
def orb (o:ℕ) (x:Space) := ∑ a∈range 28,co o a*gp a x
def dor (o:ℕ) (k:Fin 3) (x:Space) := ∑ a∈range 28,co o a*gp a x*(-2*al a*(x k-Z (zz a) k))
lemma gg (o p a b x) : co o a*gp a x*(co p b*gp b x)=w o p a b*G (pp a b) (Z (pz a b)) x := by
  have e : (al a+al b)⁻¹•(al a•Z (zz a)+al b•Z (zz b))=Z (pz a b) := by ext k;fin_cases k <;> simp [Z,pz,pp];/-> ⊢ (al a + al b)⁻¹ * (al a * zz a) + (al a + al b)⁻¹ * (al b * zz b) = (al a * zz a + al b * zz b) / (al a + al b) -/ ring
  rw [mul_mul_mul_comm,gp,gp,GG (ppp a b),e,G,nZ,←mul_assoc];/-> ⊢ co o a * co p b * rexp (-(al a * al b / (al a + al b)) * (zz a - zz b) ^ 2) * G (al a + al b) (Z (pz a b)) x = … -/ rfl
lemma oo (o p x) : orb o x*orb p x=∑ a∈range 28,∑ b∈range 28,w o p a b*G (pp a b) (Z (pz a b)) x := by simp only [orb,sum_mul_sum,gg]
lemma iS (o p) : HI (fun x=>orb o x*orb p x) (S o p) := (hs _ fun a=>hs _ fun b=>(Gi (ppp a b) _).m _).c (oo o p) rfl
lemma iU (o p z) : HI (fun x=>orb o x*orb p x/‖x-Z z‖) (U o p z) := (hs (range 28) fun a=>hs (range 28) fun b=>(C1 (ppp a b) (pz a b) z).m (w o p a b)).c (fun x=>by rw [oo];simp only [sum_div,mul_div_assoc]) rfl
lemma iJ (o p q r) : HI (fun x:Space×Space=>orb o x.1*orb p x.1*(orb q x.2*orb r x.2)/‖x.1-x.2‖) (J o p q r) :=
  (hs (range 28) fun a=>hs (range 28) fun b=>(hs (range 28) fun c=>hs (range 28) fun d=>(C2 (ppp a b) (ppp c d) (pz a b) (pz c d)).m (w q r c d)).m (w o p a b)).c (fun x=>by
    --> ⊢ orb o x.1 * orb p x.1 * (orb q x.2 * orb r x.2) / ‖x.1 - x.2‖ = ∑ i ∈ range 28, ∑ i_1 ∈ range 28, w o p i i_1 * ∑ i_2 ∈ range 28, ∑ i_3 ∈ range 28, w q r i_2 i_3 * (G (pp i i_1) (Z (pz i i_1)) x.1 * G (pp i_2 i_3) (Z (pz i_2 i_3)) x.2 / ‖x.1 - x.2‖)
    rw [oo,oo];simp only [sum_mul];simp only [mul_sum,sum_div]
    --> ⊢ ∑ x_1 ∈ range 28, ∑ x_2 ∈ range 28, ∑ x_3 ∈ range 28, ∑ i ∈ range 28, w o p x_1 x_2 * G (pp x_1 x_2) (Z (pz x_1 x_2)) x.1 * (w q r x_3 i * G (pp x_3 i) (Z (pz x_3 i)) x.2) / ‖x.1 - x.2‖ = ∑ x_1 ∈ range 28, ∑ x_2 ∈ range 28, ∑ x_3 ∈ range 28, ∑ i ∈ range 28, w o p x_1 x_2 * (w q r x_3 i * (G (pp x_1 x_2) (Z (pz x_1 x_2)) x.1 * G (pp x_3 i) (Z (pz x_3 i)) x.2 / ‖x.1 - x.2‖))
    iterate 4 refine sum_congr rfl fun _ _=>?_
    --> x✝⁶ : x✝⁷ ∈ range 28;  x✝⁴ : x✝⁵ ∈ range 28;  x✝² : x✝³ ∈ range 28;  x✝ : x✝¹ ∈ range 28
    --> ⊢ w o p x✝⁷ x✝⁵ * G (pp x✝⁷ x✝⁵) (Z (pz x✝⁷ x✝⁵)) x.1 * (w q r x✝³ x✝¹ * G (pp x✝³ x✝¹) (Z (pz x✝³ x✝¹)) x.2) / ‖x.1 - x.2‖ = w o p x✝⁷ x✝⁵ * (w q r x✝³ x✝¹ * (G (pp x✝⁷ x✝⁵) (Z (pz x✝⁷ x✝⁵)) x.1 * G (pp x✝³ x✝¹) (Z (pz x✝³ x✝¹)) x.2 / ‖x.1 - x.2‖))
    ring) rfl
lemma iT (o p k) : HI (fun x=>dor o k x*dor p k x) (T o p k) := by
  refine (hs (range 28) fun a=>hs (range 28) fun b=>(Gm (ppp a b) (Z (pz a b)) k (Z (zz a) k) (Z (zz b) k)).m (w o p a b*(4*al a*al b))).c (fun x=>?_) ?_
  --> x : Space
  --> ⊢ dor o k x * dor p k x = ∑ i ∈ range 28, ∑ i_1 ∈ range 28, w o p i i_1 * (4 * al i * al i_1) * (G (pp i i_1) (Z (pz i i_1)) x * ((x.ofLp k - (Z (zz i)).ofLp k) * (x.ofLp k - (Z (zz i_1)).ofLp k)))
  · rw [dor,dor,sum_mul_sum];refine sum_congr rfl fun a _=>sum_congr rfl fun b _=>?_
    --> a : ℕ;  x✝¹ : a ∈ range 28;  b : ℕ;  x✝ : b ∈ range 28
    --> ⊢ co o a * gp a x * (-2 * al a * (x.ofLp k - (Z (zz a)).ofLp k)) * (co p b * gp b x * (-2 * al b * (x.ofLp k - (Z (zz b)).ofLp k))) = w o p a b * (4 * al a * al b) * (G (pp a b) (Z (pz a b)) x * ((x.ofLp k - (Z (zz a)).ofLp k) * (x.ofLp k - (Z (zz b)).ofLp k)))
    rw [mul_mul_mul_comm,gg];/-> ⊢ w o p a b * G (pp a b) (Z (pz a b)) x * (-2 * al a * (x.ofLp k - (Z (zz a)).ofLp k) * …) = … -/ ring
  --> ⊢ T o p ↑k = ∑ i ∈ range 28, ∑ i_1 ∈ range 28, w o p i i_1 * (4 * al i * al i_1) * ((1 / (2 * pp i i_1) + ((Z (pz i i_1)).ofLp k - (Z (zz i)).ofLp k) * ((Z (pz i i_1)).ofLp k - (Z (zz i_1)).ofLp k)) * √(π / pp i i_1) ^ 3)
  · fin_cases k <;> simp [T,Z,ms]
@[fun_prop] lemma os (o) : ContDiff ℝ (⊤:ℕ∞) (orb o) := ContDiff.sum fun a _=>contDiff_const.mul (contDiff_const.mul ((contDiff_id.sub contDiff_const).norm_sq ℝ)).exp
lemma od (o k x) : fderiv ℝ (orb o) x (ek k)=dor o k x := by
  have : HasFDerivAt (orb o) _ x := HasFDerivAt.fun_sum (u:=range 28) fun a _=>((((hasFDerivAt_id (𝕜:=ℝ) x).sub_const (Z (zz a))).norm_sq.const_mul (-al a)).exp).const_mul (co o a)
  --> this : HasFDerivAt (orb o) (∑ i ∈ range 28, co o i • rexp (-al i * ‖id x - Z (zz i)‖ ^ 2) • -al i • 2 • (innerSL ℝ) (id x - Z (zz i)) ∘SL ContinuousLinearMap.id ℝ Space) x
  rw [this.fderiv,ContinuousLinearMap.sum_apply];refine sum_congr rfl fun a _=>?_
  --> a : ℕ;  x✝ : a ∈ range 28
  --> ⊢ (co o a • rexp (-al a * ‖id x - Z (zz a)‖ ^ 2) • -al a • 2 • (innerSL ℝ) (id x - Z (zz a)) ∘SL ContinuousLinearMap.id ℝ Space) (ek k) = co o a * gp a x * (-2 * al a * (x.ofLp k - (Z (zz a)).ofLp k))
  simp [gp,G,EuclideanSpace.inner_single_right];/-> ⊢ co o a * (rexp (-(al a * ‖x - Z (zz a)‖ ^ 2)) * (al a * (2 * (x.ofLp k - (Z (zz a)).ofLp k)))) = co o a * rexp (-(al a * ‖x - Z (zz a)‖ ^ 2)) * (2 * al a * (x.ofLp k - (Z (zz a)).ofLp k)) -/ ring
def PP (a:ℕ→ℕ) (x:X) := ∏ i:Fin 6,orb (a i) (x i)
lemma Ps (a) : Sm (PP a) := by unfold Sm PP;/-> ⊢ ContDiff ℝ ↑⊤ fun x => ∏ i, orb (a ↑i) (x i) -/ fun_prop
lemma Pd (a i k x) : dd (PP a) i k x=dor (a i) k (x i)*∏ l∈univ.erase i,orb (a l) (x l) := by
  have : HasFDerivAt (PP a) _ x := HasFDerivAt.finset_prod (u:=univ) fun (l:Fin 6) _=>((os (a l)).differentiable (by simp) _).hasFDerivAt.comp x (hasFDerivAt_apply (𝕜:=ℝ) l x)
  --> this : HasFDerivAt (PP a) (∑ i, (∏ j ∈ univ.erase i, orb (a ↑j) (x j)) • fderiv ℝ (orb (a ↑i)) (x i) ∘SL ContinuousLinearMap.proj i) x
  rw [dd,this.fderiv,ContinuousLinearMap.sum_apply,sum_eq_single i]
  --> ⊢ ((∏ j ∈ univ.erase i, orb (a ↑j) (x j)) • fderiv ℝ (orb (a ↑i)) (x i) ∘SL ContinuousLinearMap.proj i) (Pi.single i (ek k)) = …
  · simp [od,mul_comm]
  --> ⊢ ∀ b ∈ univ, b ≠ i → ((∏ j ∈ univ.erase b, orb (a ↑j) (x j)) • fderiv ℝ (orb (a ↑b)) (x b) ∘SL ContinuousLinearMap.proj b) (Pi.single i (ek k)) = 0
  · intro b _ h;/-> b : Fin 6;  a✝ : b ∈ univ;  h : b ≠ i -/ simp [h]
  --> ⊢ i ∉ univ → ((∏ j ∈ univ.erase i, orb (a ↑j) (x j)) • fderiv ℝ (orb (a ↑i)) (x i) ∘SL ContinuousLinearMap.proj i) (Pi.single i (ek k)) = 0
  · simp
def psi (v:ℕ) (x:X) := ∑ t∈range 72,sg t*PP (ix v t) x
lemma pss (v) : Sm (psi v) := ContDiff.sum fun _ _=>contDiff_const.mul (Ps _)
lemma psdd (v i k x) : dd (psi v) i k x=∑ t∈range 72,sg t*dd (PP (ix v t)) i k x := by
  have : HasFDerivAt (psi v) _ x := HasFDerivAt.fun_sum (u:=range 72) fun t _=>((Ps (ix v t)).differentiable (by simp) x).hasFDerivAt.const_mul (sg t)
  --> this : HasFDerivAt (psi v) (∑ i ∈ range 72, sg i • fderiv ℝ (PP (ix v i)) x) x
  simp [dd,this.fderiv]
lemma iSS (u v) : HI (fun x=>psi u x*psi v x) (SS u v) := by
  refine (hs (range 72) fun s=>hs (range 72) fun t=>(hprod fun l:Fin 6=>iS (ix u s l) (ix v t l)).m (sg s*sg t)).c (fun x=>?_) (by simp only [SS,prod_range])
  --> x : Fin 6 → Space
  --> ⊢ psi u x * psi v x = ∑ i ∈ range 72, ∑ i_1 ∈ range 72, sg i * sg i_1 * ∏ i_2, orb (ix u i ↑i_2) (x i_2) * orb (ix v i_1 ↑i_2) (x i_2)
  simp only [psi,sum_mul_sum,prod_mul_distrib,PP]
  --> ⊢ ∑ i ∈ range 72, ∑ j ∈ range 72, (sg i * ∏ i_1, orb (ix u i ↑i_1) (x i_1)) * (sg j * ∏ i, orb (ix v j ↑i) (x i)) = ∑ x_1 ∈ range 72, ∑ x_2 ∈ range 72, sg x_1 * sg x_2 * ((∏ x_3, orb (ix u x_1 ↑x_3) (x x_3)) * ∏ x_3, orb (ix v x_2 ↑x_3) (x x_3))
  iterate 2 refine sum_congr rfl fun _ _=>?_
  --> x✝² : x✝³ ∈ range 72;  x✝ : x✝¹ ∈ range 72
  --> ⊢ (sg x✝³ * ∏ i, orb (ix u x✝³ ↑i) (x i)) * (sg x✝¹ * ∏ i, orb (ix v x✝¹ ↑i) (x i)) = sg x✝³ * sg x✝¹ * ((∏ x_1, orb (ix u x✝³ ↑x_1) (x x_1)) * ∏ x_1, orb (ix v x✝¹ ↑x_1) (x x_1))
  ring
lemma iHH (u v) : HI (en (psi u) (psi v)) (HH u v) := by
  have e (x) : en (psi u) (psi v) x=∑ s∈range 72,∑ t∈range 72,sg s*sg t*en (PP (ix u s)) (PP (ix v t)) x := by
    simp only [en,psdd,psi,sum_mul_sum,Fin.sum_univ_six,Fin.sum_univ_three]
    simp only [mul_sum,sum_div,←sum_add_distrib]
    iterate 2 refine sum_congr rfl fun _ _=>?_
    --> x✝² : x✝³ ∈ range 72;  x✝ : x✝¹ ∈ range 72  ⊢ (long)
    ring
  rw [funext e];unfold HH
  refine hs _ fun s=>hs _ fun t=>HI.m ?_ _
  --> s t : ℕ  ⊢ (long)
  generalize ix u s=a;generalize ix v t=b
  --> a b : ℕ → ℕ
  --> ⊢ HI (en (PP a) (PP b)) (∑ i ∈ range 6, (((∑ k ∈ range 3, ∏ l ∈ range 6, if l = i then T (a i) (b i) k else S (a l) (b l)) / 2 + ∑ j ∈ range 6, if j < i then J (a i) (b i) (a j) (b j) * ∏ l ∈ range 6, if l = i ∨ l = j then 1 else S (a l) (b l) else 0) - 4 * ∏ l ∈ range 6, if l = i then UU (a i) (b i) else S (a l) (b l)) + 40 / 7 * ∏ l ∈ range 6, S (a l) (b l))
  have h (l:Fin 6) := iS (a l) (b l)
  --> h : ∀ (l : Fin 6), HI (fun x => orb (a ↑l) x * orb (b ↑l) x) (S (a ↑l) (b ↑l))
  have j (i j:Fin 6) : HI (fun x:X=>(∏ l:Fin 6,orb (a l) (x l)*orb (b l) (x l))*(if j < i then 1/‖x i-x j‖ else 0)) (if j < i then J (a i) (b i) (a j) (b j)*∏ l,if l=i∨l=j then 1 else S (a l) (b l) else 0) := by
    split_ifs with l
    --> l : j < i  ⊢ HI (fun x => … * (1 / ‖x i - x j‖)) (J (a ↑i) (b ↑i) (a ↑j) (b ↑j) * …)
    · exact (htwo h i j l.ne (iJ _ _ _ _)).c (fun x=>by ring) rfl
    --> l : ¬j < i  ⊢ HI (fun x => (∏ l, orb (a ↑l) (x l) * orb (b ↑l) (x l)) * 0) 0
    · constructor <;> simp
  refine ((hs univ fun i:Fin 6=>(((hs univ fun k=>hrep h i (iT (a i) (b i) k)).d 2).add (hs univ (j i))).sub ((hone h i (fun y=>1/‖y-Z (-1.4)‖+1/‖y-Z 1.4‖) (((iU (a i) (b i) (-1.4)).add (iU (a i) (b i) 1.4)).c (fun x=>by ring) rfl)).m 4)).add ((hprod h).m (40/7))).c (fun x=>?_) ?_
  --> x : Fin 6 → Space
  --> ⊢ en (PP a) (PP b) x = ∑ i, (((∑ i_1, dor (a ↑i) i_1 (x i) * dor (b ↑i) i_1 (x i) * ∏ l ∈ univ.erase i, orb (a ↑l) (x l) * orb (b ↑l) (x l)) / 2 + ∑ i_1, (∏ l, orb (a ↑l) (x l) * orb (b ↑l) (x l)) * if i_1 < i then 1 / ‖x i - x i_1‖ else 0) - 4 * ((∏ l, orb (a ↑l) (x l) * orb (b ↑l) (x l)) * (1 / ‖x i - Z (-1.4)‖ + 1 / ‖x i - Z 1.4‖))) + 40 / 7 * ∏ i, orb (a ↑i) (x i) * orb (b ↑i) (x i)
  · simp only [en,Pd,pot,PP,prod_mul_distrib,Fin.sum_univ_six,Fin.sum_univ_three];ring
  --> ⊢ … + … = ∑ i, (((∑ i_1, ∏ l, if l = i then T (a ↑i) (b ↑i) ↑i_1 else S (a ↑l) (b ↑l)) / 2 + ∑ i_1, if i_1 < i then J (a ↑i) (b ↑i) (a ↑i_1) (b ↑i_1) * ∏ l, if l = i ∨ l = i_1 then 1 else S (a ↑l) (b ↑l) else 0) - 4 * ∏ l, if l = i then U (a ↑i) (b ↑i) (-1.4) + U (a ↑i) (b ↑i) 1.4 else S (a ↑l) (b ↑l)) + 40 / 7 * ∏ i, S (a ↑i) (b ↑i)
  · simp only [UU,sum_range,prod_range,Fin.val_inj,Fin.val_fin_lt] <;> norm_num
def dt (v:ℕ) (a b c:Space) := orb 0 a*(orb 2 b*orb v c-orb v b*orb 2 c)-orb 2 a*(orb 0 b*orb v c-orb v b*orb 0 c)+orb v a*(orb 0 b*orb 2 c-orb 2 b*orb 0 c)
lemma pse (v x) : psi v x=dt 1 (x 0) (x 1) (x 2)*dt v (x 3) (x 4) (x 5)+dt v (x 0) (x 1) (x 2)*dt 1 (x 3) (x 4) (x 5) := by
  simp only [psi,sum_range_succ,PP,Fin.prod_univ_six]
  simp [sg,ix,pick,dt];ring
lemma oneg (o x) : orb o (-x)=(if o<2 then 1 else -1)*orb o x := by
  have g (p z) : G p (Z z) (-x)=G p (Z (-z)) x := by unfold G;congr 2;simp [ns,Z,Fin.sum_univ_three];/-> ⊢ (-x.ofLp 2 - z) ^ 2 = (x.ofLp 2 + z) ^ 2 -/ ring
  simp only [orb,gp,g,co]
  --> ⊢ ∑ a ∈ range 28, (if o < 2 then 1 else (-1) ^ a) * c0 o (a / 2) * G (al a) (Z (-zz a)) x = (if o < 2 then 1 else -1) * ∑ a ∈ range 28, (if o < 2 then 1 else (-1) ^ a) * c0 o (a / 2) * G (al a) (Z (zz a)) x
  split_ifs <;> norm_num [sum_range_succ,al,zz] <;> ring
def rr (x:X) := ∑ i,‖x i‖^2
lemma allow (F:ℝ→ℝ) (a b:ℝ) : states.Allowed (fun x=>a*(F (rr x)*psi 3 x)+b*(F (rr x)*psi 4 x)) := by
  have sw (x:X) (i j:Fin 6) : rr (x∘Equiv.swap i j)=rr x := Equiv.sum_comp (Equiv.swap i j) (fun i=>‖x i‖^2)
  have iv (g:Space→Space) (h:∀ y z,‖g y-Z z‖^2=‖y-Z z‖^2) (x:X) : rr (g∘x)=rr x ∧ ∀ v,psi v (g∘x)=psi v x := by
    have z : Z 0=0 := by ext k;/-> k : Fin 3  ⊢ (Z 0).ofLp k = WithLp.ofLp 0 k -/ fin_cases k <;> rfl
    exact ⟨sum_congr rfl fun i _=>by simpa [z] using h (x i) 0,fun v=>by simp only [psi,PP,orb,gp,G,Function.comp,h]⟩
  refine ⟨?_,?_,?_,?_,?_⟩
  --> ⊢ (molecule 6 3 nuclei).Allowed fun x => a * (F (rr x) * psi 3 x) + b * (F (rr x) * psi 4 x)
  · intro i j n h x
    --> i j : Fin 6;  n : i ≠ j;  h : ↑i < 3 ↔ ↑j < 3;  x : Fin 6 → Space
    --> ⊢ (fun x => …) (x ∘ ⇑(Equiv.swap i j)) = -(fun x => a * (F (rr x) * psi 3 x) + b * (F (rr x) * psi 4 x)) x
    simp only [sw,pse]
    fin_cases i <;> fin_cases j <;> simp at n h <;> simp [Equiv.swap_apply_def] <;> unfold dt <;> ring
  --> ⊢ PureSpin 3 fun x => a * (F (rr x) * psi 3 x) + b * (F (rr x) * psi 4 x)
  · intro j h x
    --> j : Fin 6;  h : 3 ≤ ↑j;  x : Fin 6 → Space
    --> ⊢ (fun x => …) x = ∑ i with ↑i < 3, (fun x => a * (F (rr x) * psi 3 x) + b * (F (rr x) * psi 4 x)) (x ∘ ⇑(Equiv.swap i j))
    simp only [sw,pse,sum_filter,Fin.sum_univ_six]
    fin_cases j <;> simp at h <;> simp [Equiv.swap_apply_def] <;> unfold dt <;> ring
  --> ⊢ HasAxialMomentum 0 fun x => a * (F (rr x) * psi 3 x) + b * (F (rr x) * psi 4 x)
  · intro t x
    --> t : ℝ;  x : Fin 6 → Space
    --> ⊢ (fun x => …) (rotateAboutZ t ∘ x) + (fun x => a * (F (rr x) * psi 3 x) + b * (F (rr x) * psi 4 x)) (rotateAboutZ (-t) ∘ x) = 2 * cos (↑0 * t) * (fun x => a * (F (rr x) * psi 3 x) + b * (F (rr x) * psi 4 x)) x
    have this (t) := iv (rotateAboutZ t) (fun y z=>by simp [ns,Z,rotateAboutZ,Fin.sum_univ_three];linear_combination (y 0^2+y 1^2)*sin_sq_add_cos_sq t) x
    --> this : ∀ (t : ℝ), rr (rotateAboutZ t ∘ x) = rr x ∧ ∀ (v : ℕ), psi v (rotateAboutZ t ∘ x) = psi v x
    simp [(this _).1,(this _).2];/-> ⊢ … + (a * (F (rr x) * psi 3 x) + b * (F (rr x) * psi 4 x)) = 2 * (a * (F (rr x) * psi 3 x) + b * (F (rr x) * psi 4 x)) -/ ring
  --> ⊢ HasSign (fun r => !₂[r.ofLp 0, -r.ofLp 1, r.ofLp 2]) 1 …
  · intro x
    --> x : Fin 6 → Space
    --> ⊢ (fun x => …) ((fun r => !₂[r.ofLp 0, -r.ofLp 1, r.ofLp 2]) ∘ x) = 1 * (fun x => a * (F (rr x) * psi 3 x) + b * (F (rr x) * psi 4 x)) x
    have := iv (fun r=>!₂[r 0,-r 1,r 2]) (fun y z=>by simp [ns,Z,Fin.sum_univ_three]) x
    --> this : rr ((fun r => !₂[r.ofLp 0, -r.ofLp 1, r.ofLp 2]) ∘ x) = rr x ∧ ∀ (v : ℕ), psi v ((fun r => !₂[r.ofLp 0, -r.ofLp 1, r.ofLp 2]) ∘ x) = psi v x
    simp only [this.1,this.2,one_mul]
  --> ⊢ HasSign (fun r => -r) (-1) fun x => a * (F (rr x) * psi 3 x) + b * (F (rr x) * psi 4 x)
  · intro x;simp [rr,pse,dt,oneg];/-> x : Fin 6 → Space  ⊢ (long) -/ ring
def chi (t:ℝ) := smoothTransition (2-t)
def cu (n:ℝ) (f:X→ℝ) (x:X) := chi (rr x/n)*f x
lemma chs : ContDiff ℝ (⊤:ℕ∞) chi := smoothTransition.contDiff.comp (by fun_prop)
lemma rs : Sm rr := ContDiff.sum fun i _=>(contDiff_apply ℝ Space i).norm_sq ℝ
lemma cus (n) {f} (h:Sm f) : Sm (cu n f) := (chs.comp (rs.div_const n)).mul h
lemma rle (x:X) (i) : ‖x i‖^2≤rr x := single_le_sum (f:=fun i=>‖x i‖^2) (fun _ _=>sq_nonneg _) (mem_univ i)
lemma cuc {n:ℝ} (h:1≤n) (f) : HasCompactSupport (cu n f) := by
  refine HasCompactSupport.mul_right (HasCompactSupport.intro (isCompact_closedBall (0:X) (2*n)) fun x hx=>smoothTransition.zero_of_nonpos ?_)
  --> x : X;  hx : x ∉ Metric.closedBall 0 (2 * n)  ⊢ 2 - rr x / n ≤ 0
  rw [sub_nonpos,le_div_iff₀ (by linarith)];contrapose! hx
  --> hx : rr x < 2 * n  ⊢ x ∈ Metric.closedBall 0 (2 * n)
  rw [mem_closedBall_zero_iff,pi_norm_le_iff_of_nonneg (by linarith)]
  --> ⊢ ∀ (i : Fin 6), ‖x i‖ ≤ 2 * n
  intro i;/-> i : Fin 6 -/ nlinarith [rle x i,sq_nonneg (‖x i‖-1)]
def dc (n:ℝ) (i:Fin 6) (k:Fin 3) (x:X) := deriv chi (rr x/n)*(2*x i k/n)
lemma cud (n) {f} (h:Sm f) (i k x) : dd (cu n f) i k x=chi (rr x/n)*dd f i k x+dc n i k x*f x := by
  have r : HasFDerivAt rr _ x := HasFDerivAt.fun_sum (u:=univ) fun l _=>(hasFDerivAt_apply (𝕜:=ℝ) l x).norm_sq
  --> r : HasFDerivAt rr (∑ i, 2 • (innerSL ℝ) (x i) ∘SL ContinuousLinearMap.proj i) x
  have : HasFDerivAt (cu n f) _ x := ((chs.differentiable (by simp) _).hasDerivAt.comp_hasFDerivAt x (r.mul_const n⁻¹)).mul (h.differentiable (by simp) x).hasFDerivAt
  --> this : HasFDerivAt (cu n f) ((chi ∘ fun y => rr y * n⁻¹) x • fderiv ℝ f x + f x • deriv chi (rr x * n⁻¹) • n⁻¹ • ∑ i, 2 • (innerSL ℝ) (x i) ∘SL ContinuousLinearMap.proj i) x
  rw [dd,this.fderiv];simp [dd,dc,div_eq_mul_inv]
  --> ⊢ f x * (deriv chi (rr x * n⁻¹) * (n⁻¹ * ∑ x_1, 2 * inner ℝ (x x_1) (Pi.single i (ek k) x_1))) = deriv chi (rr x * n⁻¹) * (2 * (x i).ofLp k * n⁻¹) * f x
  rw [sum_eq_single i (fun b _ h=>by simp [h]) (by simp)];simp [EuclideanSpace.inner_single_right];/-> ⊢ f x * (deriv chi (rr x * n⁻¹) * (n⁻¹ * (2 * (x i).ofLp k))) = … -/ ring
open Filter Topology
lemma ch1 {t:ℝ} (h:t<1) : chi t=1 := smoothTransition.one_of_one_le (by linarith)
lemma chb (t) : chi t^2≤1 := pow_le_one₀ (smoothTransition.nonneg _) (smoothTransition.le_one _)
lemma dch1 {t:ℝ} (h:t<1) : deriv chi t=0 := ((hasDerivAt_const t (1:ℝ)).congr_of_eventuallyEq ((eventually_lt_nhds h).mono fun _ b=>ch1 b)).deriv
lemma dcb : ∃ C,∀ n≥1,∀ i k x,dc n i k x^2≤C := by
  have c := chs.continuous_deriv (by simp)
  --> c : Continuous (deriv chi)
  have s : HasCompactSupport fun t=>deriv chi t^2*(4*t) := by
    refine .intro (isCompact_Icc (a:=1) (b:=2)) fun t h=>?_
    --> t : ℝ;  h : t ∉ Set.Icc 1 2  ⊢ deriv chi t ^ 2 * (4 * t) = 0
    rcases lt_or_ge t 1 with l|l
    --> l : t < 1
    · simp [dch1 l]
    --> l : 1 ≤ t
    have k : 2<t := lt_of_not_ge fun k=>h ⟨l,k⟩
    have : deriv chi t=0 := ((hasDerivAt_const t (0:ℝ)).congr_of_eventuallyEq ((eventually_gt_nhds k).mono fun _ b=>smoothTransition.zero_of_nonpos (by linarith))).deriv
    simp [this]
  obtain ⟨C,h⟩ := Continuous.bounded_above_of_compact_support (by fun_prop) s
  --> C : ℝ;  h : ∀ (x : ℝ), ‖deriv chi x ^ 2 * (4 * x)‖ ≤ C
  refine ⟨C,fun n hn i k x=>le_trans ?_ ((le_abs_self _).trans (h (rr x/n)))⟩
  --> n : ℝ;  hn : n ≥ 1;  i : Fin 6;  k : Fin 3;  x : X
  --> ⊢ dc n i k x ^ 2 ≤ deriv chi (rr x / n) ^ 2 * (4 * (rr x / n))
  rw [dc,mul_pow];apply mul_le_mul_of_nonneg_left _ (sq_nonneg _)
  --> ⊢ (2 * (x i).ofLp k / n) ^ 2 ≤ 4 * (rr x / n)
  have : x i k^2≤rr x := (single_le_sum (f:=fun k=>x i k^2) (fun _ _=>sq_nonneg _) (mem_univ k)).trans (ns _ ▸ rle x i)
  field_simp;/-> ⊢ 2 ^ 2 * (x i).ofLp k ^ 2 ≤ n * 4 * rr x -/ nlinarith [sq_nonneg (x i k)]
lemma lim {f} (h:Sm f) (I:Integrable fun x=>f x*f x) (J:Integrable (en f f)) (K:∀ i k,Integrable fun x=>dd f i k x^2) (E:ℝ) : Tendsto (fun n=>∫ x,(E*(cu n f x*cu n f x)-en (cu n f) (cu n f) x)) atTop (𝓝 (∫ x,(E*(f x*f x)-en f f x))) := by
  obtain ⟨C,hC⟩ := dcb
  --> C : ℝ;  hC : ∀ n ≥ 1, ∀ (i : Fin 6) (k : Fin 3) (x : X), dc n i k x ^ 2 ≤ C
  let k (x) := ∑ i,∑ k,dd f i k x^2
  have ki : Integrable k := integrable_finset_sum _ fun i _=>integrable_finset_sum _ fun j _=>K i j
  refine tendsto_integral_filter_of_dominated_convergence (fun x=>|E*(f x*f x)-en f f x+k x/2|+(k x+18*C*(f x*f x))) ?_ ?_ ((((I.const_mul E).sub J).add (ki.div_const 2)).abs.add (ki.add (I.const_mul _))) (.of_forall fun x=>?_)
  --> ⊢ ∀ᶠ (n : ℝ) in atTop, AEStronglyMeasurable (fun x => E * (cu n f x * cu n f x) - en (cu n f) (cu n f) x) volume
  · filter_upwards [eventually_ge_atTop 1] with n hn
    --> n : ℝ;  hn : 1 ≤ n
    have := (cus n h).continuous
    --> this : Continuous (cu n f)
    exact AEStronglyMeasurable.sub (by fun_prop) (eni (cus n h) (cuc hn f)).1
  --> ⊢ ∀ᶠ (n : ℝ) in atTop, ∀ᵐ (a : X), ‖E * (cu n f a * cu n f a) - en (cu n f) (cu n f) a‖ ≤ |E * (f a * f a) - en f f a + k a / 2| + (k a + 18 * C * (f a * f a))
  · filter_upwards [eventually_ge_atTop 1] with n hn
    --> n : ℝ;  hn : 1 ≤ n
    refine .of_forall fun x=>?_
    --> x : X
    --> ⊢ ‖E * (cu n f x * cu n f x) - en (cu n f) (cu n f) x‖ ≤ |E * (f x * f x) - en f f x + k x / 2| + (k x + 18 * C * (f x * f x))
    have e : E*(cu n f x*cu n f x)-en (cu n f) (cu n f) x=chi (rr x/n)^2*(E*(f x*f x)-en f f x+k x/2)-∑ i,∑ k,dd (cu n f) i k x^2/2 := by
      simp only [en,k,cu,Fin.sum_univ_six,Fin.sum_univ_three];ring
    rw [e];refine (abs_sub _ _).trans (add_le_add ?_ ?_)
    --> ⊢ |chi (rr x / n) ^ 2 * (E * (f x * f x) - en f f x + k x / 2)| ≤ |E * (f x * f x) - en f f x + k x / 2|
    · rw [abs_mul,abs_sq];/-> ⊢ chi (rr x / n) ^ 2 * |E * (f x * f x) - en f f x + k x / 2| ≤ |E * (f x * f x) - en f f x + k x / 2| -/ exact mul_le_of_le_one_left (abs_nonneg _) (chb _)
    --> ⊢ |∑ i, ∑ k, dd (cu n f) i k x ^ 2 / 2| ≤ k x + 18 * C * (f x * f x)
    rw [abs_of_nonneg (by positivity)]
    --> ⊢ ∑ i, ∑ k, dd (cu n f) i k x ^ 2 / 2 ≤ k x + 18 * C * (f x * f x)
    have this (i k) : dd (cu n f) i k x^2/2≤dd f i k x^2+C*f x^2 := by
      rw [cud n h];/-> ⊢ (chi (rr x / n) * dd f i k x + dc n i k x * f x) ^ 2 / 2 ≤ dd f i k x ^ 2 + C * f x ^ 2 -/ nlinarith only [sq_nonneg (chi (rr x/n)*dd f i k x-dc n i k x*f x),mul_le_mul_of_nonneg_right (chb (rr x/n)) (sq_nonneg (dd f i k x)),mul_le_mul_of_nonneg_right (hC n hn i k x) (sq_nonneg (f x))]
    refine (sum_le_sum fun i _=>sum_le_sum fun k _=>this i k).trans_eq ?_
    --> ⊢ ∑ i, ∑ i_1, (dd f i i_1 x ^ 2 + C * f x ^ 2) = k x + 18 * C * (f x * f x)
    simp only [k,Fin.sum_univ_six,Fin.sum_univ_three];ring
  --> x : X
  --> ⊢ Tendsto (fun n => E * (cu n f x * cu n f x) - en (cu n f) (cu n f) x) atTop (𝓝 (E * (f x * f x) - en f f x))
  · refine tendsto_const_nhds.congr' ?_
    --> ⊢ (fun x_1 => E * (f x * f x) - en f f x) =ᶠ[atTop] fun n => E * (cu n f x * cu n f x) - en (cu n f) (cu n f) x
    filter_upwards [eventually_gt_atTop 0,eventually_gt_atTop (rr x)] with n a b
    --> n : ℝ;  a : 0 < n;  b : rr x < n
    --> ⊢ E * (f x * f x) - en f f x = E * (cu n f x * cu n f x) - en (cu n f) (cu n f) x
    have l := (div_lt_one a).2 b
    --> l : rr x / n < 1
    simp [en,cud n h,cu,dc,ch1 l,dch1 l]
def lc (a b:ℝ) (f g:X→ℝ) (x:X) := a*f x+b*g x
lemma lcs (a b) {f g} (h:Sm f) (k:Sm g) : Sm (lc a b f g) := (contDiff_const.mul h).add (contDiff_const.mul k)
lemma lcd (a b) {f g} (h:Sm f) (j:Sm g) (i k x) : dd (lc a b f g) i k x=a*dd f i k x+b*dd g i k x := by
  have : HasFDerivAt (lc a b f g) _ x := ((h.differentiable (by simp) x).hasFDerivAt.const_mul a).add ((j.differentiable (by simp) x).hasFDerivAt.const_mul b)
  --> this : HasFDerivAt (lc a b f g) (a • fderiv ℝ f x + b • fderiv ℝ g x) x
  simp [dd,this.fderiv]
lemma l2 (v i k) : MemLp (dd (psi v) i k) 2 := by
  rw [funext (psdd v i k)];refine memLp_finset_sum _ fun t _=>MemLp.const_mul ?_ _
  --> t : ℕ;  x✝ : t ∈ range 72  ⊢ MemLp (dd (PP (ix v t)) i k) 2 volume
  generalize ix v t=a
  --> a : ℕ → ℕ  ⊢ MemLp (dd (PP a) i k) 2 volume
  rw [memLp_two_iff_integrable_sq (ddc (Ps a) i k).aestronglyMeasurable]
  --> ⊢ Integrable (fun x => dd (PP a) i k x ^ 2) volume
  exact ((hrep (fun l:Fin 6=>iS (a l) (a l)) i (iT (a i) (a i) k)).c (fun x=>by rw [Pd,prod_mul_distrib];ring) rfl).i
def tr (n a b:ℝ) := cu n (lc a b (psi 3) (psi 4))
lemma trs (n a b) : Sm (tr n a b) := cus n (lcs a b (pss 3) (pss 4))
lemma tri2 {n} (h:1≤n) (a b) : Integrable fun x=>tr n a b x*tr n a b x := ((trs n a b).mul (trs n a b)).continuous.integrable_of_hasCompactSupport (cuc h _).mul_right
def QN (n a b:ℝ) := ∫ x,tr n a b x*tr n a b x
def QQ (n a b:ℝ) := (-27.6890)*QN n a b-states.energy (tr n a b)
lemma ql (a b) : Tendsto (fun n=>QQ n a b) atTop (𝓝 (a^2*M 3 3+a*b*(M 3 4+M 4 3)+b^2*M 4 4)) := by
  let f := lc a b (psi 3) (psi 4)
  have A := ((((iSS 3 3).m (a^2)).add (((iSS 3 4).add (iSS 4 3)).m (a*b))).add ((iSS 4 4).m (b^2))).c (g:=fun x=>f x*f x) (fun x=>by simp only [f,lc];ring) rfl
  --> A : HI (fun x => f x * f x) (a ^ 2 * SS 3 3 + a * b * (SS 3 4 + SS 4 3) + b ^ 2 * SS 4 4)
  have B := ((((iHH 3 3).m (a^2)).add (((iHH 3 4).add (iHH 4 3)).m (a*b))).add ((iHH 4 4).m (b^2))).c (g:=en f f) (fun x=>by simp only [f,en,lcd a b (pss 3) (pss 4),lc,Fin.sum_univ_six,Fin.sum_univ_three];ring) rfl
  --> B : HI (en f f) (a ^ 2 * HH 3 3 + a * b * (HH 3 4 + HH 4 3) + b ^ 2 * HH 4 4)
  have L := lim (f:=f) (lcs a b (pss 3) (pss 4)) A.i B.i (fun i k=>by simp only [f,lcd a b (pss 3) (pss 4)];exact (((l2 3 i k).const_mul a).add ((l2 4 i k).const_mul b)).integrable_sq) (-27.6890)
  --> L : Tendsto (fun n => ∫ (x : X), -27.6890 * (cu n f x * cu n f x) - en (cu n f) (cu n f) x) atTop (𝓝 (∫ (x : X), -27.6890 * (f x * f x) - en f f x))
  rw [(((A.m (-27.6890)).sub B).c (b:=a^2*M 3 3+a*b*(M 3 4+M 4 3)+b^2*M 4 4) (fun _=>rfl) (by unfold M;ring)).e] at L
  --> L : Tendsto … atTop (𝓝 (a ^ 2 * M 3 3 + a * b * (M 3 4 + M 4 3) + b ^ 2 * M 4 4))
  refine L.congr' ?_
  --> ⊢ (fun n => ∫ (x : X), -27.6890 * (cu n f x * cu n f x) - en (cu n f) (cu n f) x) =ᶠ[atTop] fun n => QQ n a b
  filter_upwards [eventually_ge_atTop 1] with n h
  --> n : ℝ;  h : 1 ≤ n  ⊢ ∫ (x : X), -27.6890 * (cu n f x * cu n f x) - en (cu n f) (cu n f) x = QQ n a b
  exact (((HI.mk (tri2 h a b) rfl).m _).sub ⟨eni (trs n a b) (cuc h _),(ene _).symm⟩).e
def Quad (q:ℝ→ℝ→ℝ) := ∀ a b,q a b=a^2*q 1 0+a*b*(q 1 1-q 1 0-q 0 1)+b^2*q 0 1
lemma qi (f:ℝ→ℝ→X→ℝ) (I:∀ a b,Integrable (f a b)) (h:∀ x,Quad (f · · x)) : Quad fun a b=>∫ x,f a b x := fun a b=>
  have H (a b) := HI.mk (I a b) rfl
  (((((H 1 0).m _).add ((((H 1 1).sub (H 1 0)).sub (H 0 1)).m _)).add ((H 0 1).m _)).c (fun x=>h x a b) rfl).e
lemma upper (F:Facts) : ∃ ψ:Fin 2→X→ℝ,∀ c:Fin 2→ℝ,∑ a,c a^2=1→states.IsState (∑ a,c a•ψ a) ∧ states.energy (∑ a,c a•ψ a)≤ -27.6890 := by
  obtain ⟨f1,f2⟩ := F.1
  --> f1 : 0 < M 3 3;  f2 : (M 3 4 + M 4 3) ^ 2 < 4 * M 3 3 * M 4 4
  have e1 := (ql 1 0).eventually_const_lt (u:=0) (by simpa using f1)
  --> e1 : ∀ᶠ (a : ℝ) in atTop, 0 < QQ a 1 0
  have e2 := ((((ql 1 1).sub (ql 1 0)).sub (ql 0 1)).pow 2).eventually_lt (((ql 1 0).const_mul 4).mul (ql 0 1)) (by linarith)
  --> e2 : ∀ᶠ (x : ℝ) in atTop, (QQ x 1 1 - QQ x 1 0 - QQ x 0 1) ^ 2 < 4 * QQ x 1 0 * QQ x 0 1
  obtain ⟨n,h,p,d⟩ := ((eventually_ge_atTop 1).and (e1.and e2)).exists
  --> n : ℝ;  h : 1 ≤ n;  p : 0 < QQ n 1 0
  --> d : (QQ n 1 1 - QQ n 1 0 - QQ n 0 1) ^ 2 < 4 * QQ n 1 0 * QQ n 0 1
  have qn : Quad (QN n) := qi _ (tri2 h) fun x a b=>by simp only [tr,cu,lc];/-> x : X;  a b : ℝ  ⊢ (long) -/ ring
  have qe := qi (fun a b=>en (tr n a b) (tr n a b)) (fun a b=>eni (trs n a b) (cuc h _)) fun x a b=>by
    --> x : X;  a b : ℝ
    --> ⊢ (fun x1 x2 => en (tr n x1 x2) (tr n x1 x2) x) a b = a ^ 2 * (fun x1 x2 => en (tr n x1 x2) (tr n x1 x2) x) 1 0 + a * b * ((fun x1 x2 => en (tr n x1 x2) (tr n x1 x2) x) 1 1 - (fun x1 x2 => en (tr n x1 x2) (tr n x1 x2) x) 1 0 - (fun x1 x2 => en (tr n x1 x2) (tr n x1 x2) x) 0 1) + b ^ 2 * (fun x1 x2 => en (tr n x1 x2) (tr n x1 x2) x) 0 1
    simp only [en,tr,cud n (lcs _ _ (pss 3) (pss 4)),lcd _ _ (pss 3) (pss 4),cu,lc,Fin.sum_univ_six,Fin.sum_univ_three];ring
  --> qe : Quad fun a b => ∫ (x : X), en (tr n a b) (tr n a b) x
  simp only [←ene] at qe
  --> qe : Quad fun a b => states.energy (tr n a b)
  have qq : Quad (QQ n) := fun a b=>by unfold QQ;/-> a b : ℝ  ⊢ -27.6890 * QN n a b - states.energy (tr n a b) = a ^ 2 * (-27.6890 * QN n 1 0 - states.energy (tr n 1 0)) + a * b * (-27.6890 * QN n 1 1 - states.energy (tr n 1 1) - (-27.6890 * QN n 1 0 - states.energy (tr n 1 0)) - (-27.6890 * QN n 0 1 - states.energy (tr n 0 1))) + b ^ 2 * (-27.6890 * QN n 0 1 - states.energy (tr n 0 1)) -/ linear_combination (-27.6890)*qn a b-qe a b
  have key (a b) : b^2*(4*QQ n 1 0*QQ n 0 1-(QQ n 1 1-QQ n 1 0-QQ n 0 1)^2)/(4*QQ n 1 0)≤QQ n a b := by
    rw [div_le_iff₀ (by positivity),qq a b];/-> ⊢ … ≤ (a ^ 2 * QQ n 1 0 + a * b * (QQ n 1 1 - QQ n 1 0 - QQ n 0 1) + b ^ 2 * QQ n 0 1) * (4 * QQ n 1 0) -/ nlinarith only [sq_nonneg (2*QQ n 1 0*a+b*(QQ n 1 1-QQ n 1 0-QQ n 0 1))]
  have d' := sub_pos.2 d
  --> d' : 0 < 4 * QQ n 1 0 * QQ n 0 1 - (QQ n 1 1 - QQ n 1 0 - QQ n 0 1) ^ 2
  have np (a b) (q:0<QQ n a b) : 0<QN n a b := by
    by_cases z:tr n a b=0
    --> z : tr n a b = 0
    · simp [QQ,QN,z,ene,en,dd] at q
    --> z : ¬tr n a b = 0
    obtain ⟨x,hx⟩ := Function.ne_iff.1 z
    --> x : X;  hx : tr n a b x ≠ 0 x
    exact ((trs n a b).mul (trs n a b)).continuous.integral_pos_of_hasCompactSupport_nonneg_nonzero (cuc h _).mul_right (fun _=>mul_self_nonneg _) (x:=x) (mul_ne_zero hx hx)
  have A := np 1 0 p
  --> A : 0 < QN n 1 0
  obtain ⟨t,ht⟩ : ∃ t,QN n 1 1-QN n 1 0-QN n 0 1= -2*t*QN n 1 0 := ⟨-(QN n 1 1-QN n 1 0-QN n 0 1)/(2*QN n 1 0),by field_simp⟩
  have B := np t 1 (lt_of_lt_of_le (by positivity) (key t 1))
  --> B : 0 < QN n t 1
  have ex {r:ℝ} (h:0<r) : ∃ u,u^2*r=1 := ⟨√(1/r),by rw [sq_sqrt (by positivity)];/-> r : ℝ;  h : 0 < r  ⊢ 1 / r * r = 1 -/ field_simp⟩
  obtain ⟨u,hu⟩ := ex A
  --> u : ℝ;  hu : u ^ 2 * QN n 1 0 = 1
  obtain ⟨v,hv⟩ := ex B
  --> v : ℝ;  hv : v ^ 2 * QN n t 1 = 1
  refine ⟨![tr n u 0,tr n (v*t) v],fun c hc=>?_⟩
  --> c : Fin 2 → ℝ;  hc : ∑ a, c a ^ 2 = 1
  --> ⊢ states.IsState (∑ a, c a • ![tr n u 0, tr n (v * t) v] a) ∧ states.energy (∑ a, c a • ![tr n u 0, tr n (v * t) v] a) ≤ -27.6890
  have e : ∑ a,c a•![tr n u 0,tr n (v*t) v] a=tr n (c 0*u+c 1*v*t) (c 1*v) := by ext x;simp [tr,cu,lc];/-> x : X  ⊢ c 0 * (chi (rr x / n) * (u * psi 3 x)) + c 1 * (chi (rr x / n) * (v * t * psi 3 x + v * psi 4 x)) = chi (rr x / n) * ((c 0 * u + c 1 * v * t) * psi 3 x + c 1 * v * psi 4 x) -/ ring
  have N : QN n (c 0*u+c 1*v*t) (c 1*v)=1 := by
    rw [qn,ht] at hv ⊢;rw [Fin.sum_univ_two] at hc;/-> hv : v ^ 2 * (t ^ 2 * QN n 1 0 + t * 1 * (-2 * t * QN n 1 0) + 1 ^ 2 * QN n 0 1) = 1;  hc : c 0 ^ 2 + c 1 ^ 2 = 1  ⊢ (c 0 * u + c 1 * v * t) ^ 2 * QN n 1 0 + (c 0 * u + c 1 * v * t) * (c 1 * v) * (-2 * t * QN n 1 0) + (c 1 * v) ^ 2 * QN n 0 1 = 1 -/ linear_combination hc+c 0^2*hu+c 1^2*hv
  rw [e];generalize c 0*u+c 1*v*t=a at N ⊢;generalize c 1*v=b at N ⊢
  --> a b : ℝ;  N : QN n a b = 1  ⊢ states.IsState (tr n a b) ∧ states.energy (tr n a b) ≤ -27.6890
  refine ⟨⟨trs n a b,cuc h _,?_,by simp only [sq];exact N⟩,?_⟩
  --> ⊢ states.Allowed (tr n a b)
  · convert allow (fun r=>chi (r/n)) a b using 1
    --> ⊢ tr n a b = fun x => a * (chi (rr x / n) * psi 3 x) + b * (chi (rr x / n) * psi 4 x)
    ext x;simp only [tr,cu,lc];/-> x : X  ⊢ chi (rr x / n) * (a * psi 3 x + b * psi 4 x) = a * (chi (rr x / n) * psi 3 x) + b * (chi (rr x / n) * psi 4 x) -/ ring
  --> ⊢ states.energy (tr n a b) ≤ -27.6890
  · have : 0≤QQ n a b := le_trans (by positivity) (key a b)
    rw [QQ,N] at this;/-> this : 0 ≤ -27.6890 * 1 - states.energy (tr n a b) -/ linarith only [this]
end
theorem main : Facts → Claim (-42.0264) ∧ ¬Claim (-27.6889999) := by
  intro F
  --> F : Facts
  have L : (-42.0264:ℝ)∈lowerBounds {E|∃ ψ:Fin 2→X→ℝ,∀ c:Fin 2→ℝ,∑ a,c a^2=1→states.IsState (∑ a,c a•ψ a) ∧ states.energy (∑ a,c a•ψ a)≤E} := by
    rintro E ⟨f,h⟩
    --> E : ℝ;  f : Fin 2 → X → ℝ
    --> h : ∀ (c : Fin 2 → ℝ), ∑ a, c a ^ 2 = 1 → states.IsState (∑ a, c a • f a) ∧ states.energy (∑ a, c a • f a) ≤ E
    --> ⊢ -42.0264 ≤ E
    obtain ⟨a,b⟩ := h ![1,0] (by simp)
    --> a : states.IsState (∑ a, ![1, 0] a • f a);  b : states.energy (∑ a, ![1, 0] a • f a) ≤ E
    exact (lower a).trans b
  have U : quantity≤ -27.6890 := csInf_le ⟨_,L⟩ (upper F)
  exact ⟨le_csInf ⟨_,upper F⟩ L,by unfold Claim;/-> ⊢ ¬-27.6889999 ≤ quantity -/ linarith⟩
```
